# Correlation energy of Li₃BH: bounds proved in Lean

## Problem

I want rigorous lower and upper bounds on the size of the correlation energy of the cluster Li₃BH, in hartree: its Hartree-Fock energy minus its exact lowest energy at the same spin projection. The Hartree-Fock energy is the global infimum over 8 spin-up and 7 spin-down real orbitals, orthonormal within each spin, with no spatial symmetry imposed. The Hamiltonian is the nonrelativistic Coulomb one, with fixed point nuclei. The Lean file below gives their positions in bohr.

## Result

The exact value is between 0 and 2.8128.

## The claim in Lean 4

```lean
import Mathlib

open MeasureTheory

abbrev Space := EuclideanSpace ℝ (Fin 3)

/-- `N` quantum particles: their masses, their potential energy, and a condition on their wave function. -/
structure Particles (N : ℕ) where
  mass : Fin N → ℝ
  potential : (Fin N → Space) → ℝ
  Allowed : ((Fin N → Space) → ℝ) → Prop

def Particles.IsState {N : ℕ} (S : Particles N) (ψ : (Fin N → Space) → ℝ) : Prop :=
  ContDiff ℝ (⊤ : ℕ∞) ψ ∧ HasCompactSupport ψ ∧ S.Allowed ψ ∧ ∫ x, ψ x ^ 2 = 1

noncomputable def kinetic {N : ℕ} (mass : Fin N → ℝ) (ψ : (Fin N → Space) → ℝ)
    (x : Fin N → Space) : ℝ :=
  ∑ i, ∑ k, fderiv ℝ ψ x (Pi.single i (EuclideanSpace.single k 1)) ^ 2 / (2 * mass i)

noncomputable def Particles.energy {N : ℕ} (S : Particles N) (ψ : (Fin N → Space) → ℝ) : ℝ :=
  ∫ x, (kinetic S.mass ψ x + S.potential x * ψ x ^ 2)

noncomputable def Particles.groundEnergy {N : ℕ} (S : Particles N) : ℝ :=
  sInf (S.energy '' {ψ | S.IsState ψ})

/-- The Pauli principle for electrons, of which the first `up` have spin up and the rest spin down. -/
def Pauli {N : ℕ} (up : ℕ) (ψ : (Fin N → Space) → ℝ) : Prop :=
  ∀ i j : Fin N, i ≠ j → (i.val < up ↔ j.val < up) → ∀ x, ψ (x ∘ Equiv.swap i j) = -ψ x

/-- The Coulomb energy of electrons at `x`, among nuclei given as (charge, position). -/
noncomputable def coulomb {N : ℕ} (nuclei : List (ℝ × Space)) (x : Fin N → Space) : ℝ :=
  ∑ i, ((∑ j ∈ Finset.Iio i, 1 / ‖x i - x j‖) - (nuclei.map fun n => n.1 / ‖x i - n.2‖).sum)

/-- The Coulomb repulsion of the nuclei, with each pair counted once. -/
noncomputable def nuclearRepulsion : List (ℝ × Space) → ℝ
  | [] => 0
  | n :: rest => (rest.map fun m => n.1 * m.1 / ‖n.2 - m.2‖).sum + nuclearRepulsion rest

/-- `N` electrons, `up` of them with spin up, among fixed nuclei. -/
noncomputable def molecule (N up : ℕ) (nuclei : List (ℝ × Space)) : Particles N where
  mass _ := 1
  potential x := coulomb nuclei x + nuclearRepulsion nuclei
  Allowed := Pauli up

/-- The same particles, with a further condition on their wave function. -/
def Particles.restrict {N : ℕ} (S : Particles N) (P : ((Fin N → Space) → ℝ) → Prop) : Particles N :=
  { S with Allowed := fun ψ => S.Allowed ψ ∧ P ψ }

/-- The same particles, with `V` added to their potential energy. -/
def Particles.perturb {N : ℕ} (S : Particles N) (V : (Fin N → Space) → ℝ) : Particles N :=
  { S with potential := fun x => S.potential x + V x }

/-- The energy levels, by the min-max principle. They are counted from 0, with multiplicity. -/
noncomputable def Particles.level {N : ℕ} (S : Particles N) (k : ℕ) : ℝ :=
  sInf {E | ∃ ψ : Fin (k + 1) → (Fin N → Space) → ℝ, ∀ c : Fin (k + 1) → ℝ, ∑ a, c a ^ 2 = 1 →
    S.IsState (∑ a, c a • ψ a) ∧ S.energy (∑ a, c a • ψ a) ≤ E}

noncomputable def mean {N : ℕ} (f ψ : (Fin N → Space) → ℝ) : ℝ :=
  ∫ x, f x * ψ x ^ 2

/-- The value of `A` in the ground state, or its least value if there are several: the lower limit of
`A ψ` as the energy of `ψ` tends to the lowest. -/
noncomputable def Particles.groundValue {N : ℕ} (S : Particles N) (A : ((Fin N → Space) → ℝ) → ℝ) : ℝ :=
  sSup {a | ∃ ε > 0, ∀ ψ, S.IsState ψ → S.energy ψ ≤ S.groundEnergy + ε → a ≤ A ψ}

noncomputable def gradientEnergy (φ : Space → ℝ) : ℝ :=
  ∫ r, ∑ k, fderiv ℝ φ r (EuclideanSpace.single k 1) ^ 2 / 2

noncomputable def selfRepulsion (ρ : Space → ℝ) : ℝ :=
  (∫ r, ∫ r', ρ r * ρ r' / ‖r - r'‖) / 2

/-- The classical Coulomb energy of the nuclei and of electrons with the density `ρ`. -/
noncomputable def electrostatic (nuclei : List (ℝ × Space)) (ρ : Space → ℝ) : ℝ :=
  nuclearRepulsion nuclei + selfRepulsion ρ - ∫ r, (nuclei.map fun n => n.1 / ‖r - n.2‖).sum * ρ r

def AreOrbitals {n : ℕ} (φ : Fin n → Space → ℝ) : Prop :=
  (∀ i, ContDiff ℝ (⊤ : ℕ∞) (φ i) ∧ HasCompactSupport (φ i)) ∧
    ∀ i j, ∫ r, φ i r * φ j r = if i = j then 1 else 0

/-- The kinetic and exchange energy of the electrons of one spin. -/
noncomputable def oneSpin {n : ℕ} (φ : Fin n → Space → ℝ) : ℝ :=
  (∑ i, gradientEnergy (φ i)) - ∑ i, ∑ j, selfRepulsion (φ i * φ j)

/-- The energy of the Slater determinant with the spin-up orbitals `α` and the spin-down orbitals `β`. -/
noncomputable def hartreeFock {n m : ℕ} (nuclei : List (ℝ × Space)) (α : Fin n → Space → ℝ)
    (β : Fin m → Space → ℝ) : ℝ :=
  oneSpin α + oneSpin β + electrostatic nuclei fun r => (∑ i, α i r ^ 2) + ∑ i, β i r ^ 2

noncomputable def nuclei : List (ℝ × Space) :=
  [(5, !₂[-0.923, 0.155, 0.033]), (3, !₂[0.632, 1.594, 3.451]), (3, !₂[1.035, -3.078, -0.183]),
   (3, !₂[0.592, 1.84, -3.312]), (1, !₂[-2.162, -1.844, -0.03])]

noncomputable def quantity : ℝ :=
  sInf {E | ∃ (α : Fin 8 → Space → ℝ) (β : Fin 7 → Space → ℝ),
    AreOrbitals α ∧ AreOrbitals β ∧ E = hartreeFock nuclei α β} -
    (molecule 15 8 nuclei).groundEnergy

def Claim (bound : ℝ) : Prop :=
  bound ≤ quantity
```

## Numerical facts

These assertions were checked in ball arithmetic. The proof assumes them, as the proposition `Facts` about exact real numbers, with their definitions in the namespace `Numerics`. A body of `...` stands for an array in the certificate.

```python
# Left out here: 94 repetitive lines, which define qm_gauss_derivative, qm_gauss_coefficient, qm_boys_down, qm_hermite_coulomb, qm_expansion, qm_product, qm_overlap, qm_slopes, qm_triple, qm_oscillator, qm_cell, qm_below_gaussian and more.

def dX(i: Nat, k: Nat) -> Real: ...
def cen(i: Nat) -> Nat: ...
def nZ(a: Nat) -> Real:
    return 5 if a == 0 else 1 if a == 4 else 3
def pick(k: Nat, x: Real, y: Real, z: Real) -> Real:
    return x if k == 0 else y if k == 1 else z
def nX(a: Nat, k: Nat) -> Real:
    return pick(k,-0.923,0.155,0.033) if a == 0 else pick(k,0.632,1.594,3.451) if a == 1 else pick(k,1.035,-3.078,-0.183) if a == 2 else pick(k,0.592,1.84,-3.312) if a == 3 else pick(k,-2.162,-1.844,-0.03)
Enn = sum(nZ(a)*nZ(b)/sqrt(sum((nX(a,k)-nX(b,k))**2 for k in range(3))) for a in range(5) for b in range(a))
MA = sz(0)
@table(MA)
def gA(i: Nat) -> Real:
    return dA(i) if 0 < dA(i) else 1
@table(MA,3)
def gX(i: Nat, k: Nat) -> Real:
    return nX(cen(i),k) if cen(i) < 5 else dX(i,k)
@table(MA,MA)
def gD(i: Nat, j: Nat) -> Real:
    return sum((gX(i,k)-gX(j,k))**2 for k in range(3))
@table(MA,MA)
def pA(i: Nat, j: Nat) -> Real:
    return gA(i)+gA(j)
@table(MA,MA,3)
def pX(i: Nat, j: Nat, k: Nat) -> Real:
    return (gA(i)*gX(i,k)+gA(j)*gX(j,k))/pA(i,j)
@table(MA,MA)
def pC(i: Nat, j: Nat) -> Real:
    return exp(-(gA(i)*gA(j)/pA(i,j))*gD(i,j))
def pD(i: Nat, j: Nat, p: Nat, q: Nat) -> Real:
    return sum((pX(i,j,k)-pX(p,q,k))**2 for k in range(3))
def tD(i: Nat, p: Nat, q: Nat) -> Real:
    return sum((gX(i,k)-pX(p,q,k))**2 for k in range(3))
def ov(a: Real, b: Real, d: Real) -> Real:
    p = a+b
    return exp(-(a*b/p)*d)*sqrt(pi/p)**3
def ov1(a: Real, b: Real, d: Real) -> Real:
    m = a*b/(a+b)
    return m*(4*m*d-6)*ov(a,b,d)
def ov2(a: Real, b: Real, d: Real) -> Real:
    m = a*b/(a+b)
    return m**2*(60-80*m*d+16*(m*d)**2)*ov(a,b,d)
def cou(p: Real, q: Real, d: Real) -> Real:
    return 2*pi**2*sqrt(pi/(p+q))/(p*q)*boys(0,p*q/(p+q)*d)
@table(MA,MA)
def gS(i: Nat, j: Nat) -> Real:
    return ov(gA(i),gA(j),gD(i,j))
@table(MA,MA)
def gL(i: Nat, j: Nat) -> Real:
    return ov1(gA(i),gA(j),gD(i,j))

def par(i: Nat) -> Real: ...
def dC(i: Nat) -> Real: ...
def kT(i: Nat) -> Real: ...
def kW(i: Nat) -> Real: ...
def nA(i: Nat) -> Real: ...
def nW(i: Nat) -> Real: ...
def srQ(i: Nat) -> Real: ...
def srB(i: Nat) -> Nat: ...
def nI(a: Nat, k: Nat) -> Nat: ...
MS = sz(7)
Mt = sz(8)
Mc = sz(9)
nS = sz(10)
nN = sz(11)
@table(MS+Mt)
def wC(p: Nat) -> Real:
    return (sum(kW(b)*(srQ(p) if srB(p) == b else 0) for b in range(8)) if p < nS else 0)-sum(nZ(a)*nW(k) if p == nI(a,k) else 0 for a in range(5) for k in range(nN))
@table(Mt+Mc)
def cC(p: Nat) -> Real:
    return -3*wC(MS+p) if p < Mt else dC(p)
@table(2,MS+(Mt+Mc))
def oC(t: Nat, p: Nat) -> Real:
    return (wC(p) if p < MS else 0 if p-MS < Mt else cC(p-MS)) if t == 0 else (0 if p < MS else -(cC(p-MS)/gA(p)))
def oD(p: Nat, x: Real, y: Real, z: Real) -> Real:
    return (x-gX(p,0))**2+(y-gX(p,1))**2+(z-gX(p,2))**2
def oLo(p: Nat, x: Real, y: Real, z: Real, h: Real) -> Real:
    return max(0,abs(x-gX(p,0))-h)**2+max(0,abs(y-gX(p,1))-h)**2+max(0,abs(z-gX(p,2))-h)**2
def oHi(p: Nat, x: Real, y: Real, z: Real, h: Real) -> Real:
    return (abs(x-gX(p,0))+h)**2+(abs(y-gX(p,1))+h)**2+(abs(z-gX(p,2))+h)**2
tiny = exp(-16)
def oBe(c: Real, a: Real, l: Real, p: Nat, x: Real, y: Real, z: Real, h: Real) -> Real:
    return 0 if 16 < a*l else -a*c*exp(-a*l) if 0 <= c else c*((exp(-a*oHi(p,x,y,z,h))-exp(-a*l))/(oHi(p,x,y,z,h)-l))
def oAl(c: Real, a: Real, l: Real, b: Real, p: Nat, x: Real, y: Real, z: Real) -> Real:
    return -b/a if 0 <= c else c*tiny if 16 < a*l else c*exp(-a*l)+b*(oD(p,x,y,z)-l)
MT = MS+(Mt+Mc)
def oLow(t: Nat, x: Real, y: Real, z: Real, h: Real) -> Real:
    @table(MT)
    def l(p: Nat) -> Real:
        return oD(p,x,y,z) if 0 <= oC(t,p) else oLo(p,x,y,z,h)
    @table(MT)
    def b(p: Nat) -> Real:
        return oBe(oC(t,p),gA(p),l(p),p,x,y,z,h)
    s = sum(b(p) for p in range(MT))
    return sum(oAl(oC(t,p),gA(p),l(p),b(p),p,x,y,z) for p in range(MT))-2*h*(abs(s*x-sum(b(p)*gX(p,0) for p in range(MT)))+abs(s*y-sum(b(p)*gX(p,1) for p in range(MT)))+abs(s*z-sum(b(p)*gX(p,2) for p in range(MT))))+3*min(0,s)*h**2
def sg(i: Nat) -> Real:
    return 1 if i == 0 else -1
def bad(n: Nat, t: Nat, B: Real, x: Real, y: Real, z: Real, h: Real) -> Nat:
    return 1 if n == 0 else 0 if B < oLow(t,x,y,z,h) else sum(bad(n-1,t,B,x+sg(c//4)*(h/2),y+sg(c//2%2)*(h/2),z+sg(c%2)*(h/2),h/2) for c in range(8))
def oB(t: Nat) -> Real:
    return par(0)+par(1) if t == 0 else -par(2)
assert all(abs(gX(p,k)) <= 90 for p in range(MT) for k in range(3))
assert all(oB(t) <= sum(min(0,oC(t,p))*exp(-gA(p)*4000**2) for p in range(MT)) for t in range(2))
assert all(bad(30,t,oB(t),-1/2,0,0,4096) == 0 for t in range(2))

NN = sz(3)
nP = sz(4)
nK = sz(5)
nG = sz(6)
def sL(k: Nat, x: Nat) -> Real: ...
def sM(k: Nat, x: Nat) -> Real: ...
def sT(k: Nat, y: Nat, r: Nat, s: Nat) -> Real: ...
def sS(k: Nat, r: Nat, s: Nat) -> Real: ...
def s3(k: Nat, r: Nat, s: Nat) -> Real: ...
def s0(k: Nat) -> Real: ...
def sI(k: Nat) -> Real: ...
def sQ(k: Nat, y: Nat, r: Nat, s: Nat) -> Real:
    return 0 if y < nP else sT(k,y,r,s)
def sF(k: Nat, y: Nat, r: Nat, s: Nat) -> Real:
    return sT(k,y,r,s)+sQ(k,y,r,s)
@table(nK,NN,nP,nP)
def sE(k: Nat, y: Nat, r: Nat, s: Nat) -> Real:
    return sQ(k,y,r,s)*(4*sI(s)+3*sI(r)-2)+sQ(k,y,s,r)*(1-2*sI(s)-2*sI(r))
assert nP <= NN
assert all(0 < sI(a) for a in range(nP))
assert sum(1/sI(a) for a in range(nP)) <= 1

def mC(p: Nat, i: Nat) -> Real: ...
@table(NN,NN)
def mSC(i: Nat, p: Nat) -> Real:
    return sum(gS(MT+p,MT+q)*mC(i,q) for q in range(NN))
@table(NN,NN)
def mW(i: Nat, j: Nat) -> Real:
    return sum(mC(j,p)*mSC(i,p) for p in range(NN))-sum(mW(k,j)*mW(k,i)/mW(k,k) for k in range(i))
@table(NN,NN)
def mU(i: Nat, p: Nat) -> Real:
    return (mC(i,p)-sum(mW(k,i)/sqrt(mW(k,k))*mU(k,p) for k in range(i)))/sqrt(mW(i,i))
def cl(i: Nat) -> Nat: ...
def ca(i: Nat) -> Real: ...
Nb = sz(12)
assert all(0 < mW(i,i) for i in range(NN))
assert all(ca(cl(i)) == gA(MT+i) for i in range(Nb))
assert NN <= Nb

def pY(p: Nat, k: Nat) -> Real: ...
def pF(k: Nat, p: Nat) -> Real: ...
nR = sz(13)
MP = Mt+Mc
TH = 1-120*par(3)
def gJ(i: Nat, j: Nat) -> Real:
    return cou(gA(i),gA(j),gD(i,j))
@table(MP+NN,NN)
def jb(i: Nat, j: Nat) -> Real:
    return gJ(MS+i,MT+j)
@table(MP+NN,NN)
def jp(i: Nat, p: Nat) -> Real:
    return sum(mU(p,j)*jb(i,j) for j in range(NN))
@table(MP+NN,nR)
def jx(i: Nat, k: Nat) -> Real:
    return sum(pF(k,j)*jp(i,j) for j in range(NN))
@table(nR,nR)
def jxx(l: Nat, k: Nat) -> Real:
    return sum(pF(l,p)*sum(mU(p,j)*jx(MP+j,k) for j in range(NN)) for p in range(NN))
@table(MP,nR)
def jy(q: Nat, l: Nat) -> Real:
    return sum(pY(q,k)*jxx(l,k) for k in range(nR))
def jm(p: Nat, q: Nat) -> Real:
    return sum(pY(q,k)*jx(p,k) for k in range(nR))
def jr(p: Nat, q: Nat) -> Real:
    return (gJ(MS+p,MS+q)-jm(p,q))-(jm(q,p)-sum(pY(p,l)*jy(q,l) for l in range(nR)))
def pd0(p: Nat) -> Real:
    return cC(p)*sqrt(gA(MS+p)/pi)**3
@table(MP,MP)
def gapM(p: Nat, q: Nat) -> Real:
    return (pd0(p) if p == q else 0)-pd0(p)*pd0(q)*(jr(p,q)/(2*pi*(TH-par(2)))+sum(pY(p,k)*pY(q,k) for k in range(nR)))
assert all(0 <= cC(p) for p in range(MP))
assert 0 < TH-par(2)
assert psd(MP, lambda p,q: gapM(p,q))

def oW(p: Nat, i: Nat) -> Real: ...
def oY(p: Nat, i: Nat) -> Real: ...
def wl(i: Nat) -> Nat: ...
def wa(i: Nat) -> Real: ...
def o3(i: Nat, k: Nat, j: Nat) -> Real:
    return pC(k,j)*ov(gA(i),pA(k,j),tD(i,k,j))
@table(Nb,Nb)
def bV(i: Nat, j: Nat) -> Real:
    return sum(wC(k)*o3(MT+i,k,MT+j) for k in range(MS))
@table(Nb,Nb)
def bVt(i: Nat, j: Nat) -> Real:
    return sum(wC(MS+k)*o3(MT+i,MS+k,MT+j) for k in range(Mt))
@table(Nb,Nb)
def bLV(i: Nat, j: Nat) -> Real:
    return sum(wC(k)*(pC(k,MT+j)*ov1(gA(MT+i),pA(k,MT+j),tD(MT+i,k,MT+j))) for k in range(MS))
@table(sz(14),sz(14),sz(15),sz(15))
def vE(a: Nat, b: Nat, c: Nat, d: Nat) -> Real:
    return -((ca(a)+ca(b))*(wa(c)+wa(d))/((ca(a)+ca(b))+(wa(c)+wa(d))))
@table(sz(14),sz(14),sz(15),sz(15))
def vF(a: Nat, b: Nat, c: Nat, d: Nat) -> Real:
    return sqrt(pi/((ca(a)+ca(b))+(wa(c)+wa(d))))**3
@table(MS,MS)
def vC(k: Nat, l: Nat) -> Real:
    return wC(k)*wC(l)*pC(k,l)*(2 if l < k else 1)
def vv(a: Nat, b: Nat, x: Real, y: Real, z: Real) -> Real:
    return sum(sum(vC(k,l)*vF(a,b,wl(k),wl(l))*exp(vE(a,b,wl(k),wl(l))*((x-pX(k,l,0))**2+(y-pX(k,l,1))**2+(z-pX(k,l,2))**2)) for l in range(k+1)) for k in range(MS))
@table(Nb,Nb)
def bVV(i: Nat, j: Nat) -> Real:
    return pC(MT+i,MT+j)*vv(cl(i),cl(j),pX(MT+i,MT+j,0),pX(MT+i,MT+j,1),pX(MT+i,MT+j,2)) if j <= i else 0
@table(Nb,Nb)
def bH(i: Nat, j: Nat) -> Real:
    return -TH/2*gL(MT+j,MT+i)+bV(i,j)-par(0)*gS(MT+i,MT+j)
@table(Nb,Nb)
def bHH(i: Nat, j: Nat) -> Real:
    return -TH/2*(-TH/2*ov2(gA(MT+j),gA(MT+i),gD(MT+j,MT+i))+bLV(j,i)-par(0)*gL(MT+j,MT+i))+(-TH/2*bLV(i,j)+(bVV(i,j) if j <= i else bVV(j,i))-par(0)*bV(i,j))-par(0)*bH(j,i)
@table(NN,Nb)
def zt1(p: Nat, q: Nat) -> Real:
    return sum(oW(p,j)*bH(q,j) for j in range(Nb))
@table(NN,Nb)
def zt2(p: Nat, q: Nat) -> Real:
    return sum(oW(p,j)*bHH(q,j) for j in range(Nb))
@table(NN,Nb)
def zt3(p: Nat, q: Nat) -> Real:
    return sum(oW(p,j)*bVt(q,j) for j in range(Nb))
@table(NN,NN)
def zt4(p: Nat, q: Nat) -> Real:
    return sum(oW(p,j)*gS(MT+q,MT+j) for j in range(Nb))
@table(NN,NN)
def zfw(p: Nat, q: Nat) -> Real:
    return sum(mU(p,j)*zt4(q,j) for j in range(NN))
@table(NN,NN)
def zfh(p: Nat, q: Nat) -> Real:
    return sum(mU(p,j)*zt1(q,j) for j in range(NN))
@table(nR,NN)
def zxw(p: Nat, q: Nat) -> Real:
    return sum(pF(p,j)*zfw(j,q) for j in range(NN))
@table(NN,NN)
def zq1(p: Nat, q: Nat) -> Real:
    return sum(oW(p,j)*zt1(q,j) for j in range(Nb))
@table(NN,NN)
def zq2(p: Nat, q: Nat) -> Real:
    return sum(oW(p,j)*zt2(q,j) for j in range(Nb))
@table(NN,NN)
def zq3(p: Nat, q: Nat) -> Real:
    return sum(oW(p,j)*zt3(q,j) for j in range(Nb))
@table(NN,NN)
def zyw(p: Nat, q: Nat) -> Real:
    return sum(oY(p,j)*zfw(j,q) for j in range(NN))
@table(NN,NN)
def zyh(p: Nat, q: Nat) -> Real:
    return sum(oY(p,j)*zfh(j,q) for j in range(NN))
@table(NN,NN)
def zyy(p: Nat, q: Nat) -> Real:
    return sum(oY(p,j)*oY(q,j) for j in range(NN))
@table(NN,NN)
def zk(p: Nat, q: Nat) -> Real:
    return sum((pF(j,p)-zxw(j,p))*(pF(j,q)-zxw(j,q)) for j in range(nR))
@table(NN,NN)
def oQ(p: Nat, q: Nat) -> Real:
    return zq1(p,q)+3/2*zq3(p,q)+2*(oY(p,q)-zyw(p,q))-1/par(1)*(zq2(p,q)-2*zyh(p,q)+zyy(p,q))-zk(p,q)
assert all(wa(wl(k)) == gA(k) for k in range(MS))
assert 0 < par(1)

def tm0_0(x: Nat, z: Nat) -> Real:
    return (1)*sum(sL(k,x)*sL(k,z) for k in range(nK)) if x < NN and z < NN else 0
def tm1_0(x: Nat, y: Nat, r: Nat, s: Nat) -> Real:
    return (2)*sum(sL(k,x)*sT(k,y,r,s) for k in range(nK)) if x < NN and y < NN else 0
tm2_0 = (2)*sum(sM(k,p)*sM(k,p) for k in range(nK) for p in range(nP))
def tm2_1(p: Nat, q: Nat) -> Real:
    return (-1)*sum(sM(k,p)*sM(k,q) for k in range(nK)) if p < nP and q < nP else 0
def tm3_0(y: Nat, s: Nat) -> Real:
    return (4)*sum(sM(k,p)*sT(k,y,p,s) for k in range(nK) for p in range(nP)) if y < NN and s < nP else 0
def tm3_1(y: Nat, r: Nat) -> Real:
    return (-2)*sum(sM(k,p)*sT(k,y,r,p) for k in range(nK) for p in range(nP)) if y < NN and r < nP else 0
def tm3_2(p: Nat, y: Nat, r: Nat, s: Nat) -> Real:
    return (-2)*sum(sM(k,p)*sT(k,y,r,s) for k in range(nK)) if p < nP and y < NN else 0
def tm4_0(r: Nat, s: Nat, u: Nat, v: Nat) -> Real:
    return (1)*sum(sT(k,y,r,s)*sT(k,y,u,v) for k in range(nK) for y in range(NN)) if r < nP and s < nP else 0
def tm5_0(z: Nat, y: Nat) -> Real:
    return (2)*sum(sT(k,y,r,s)*sF(k,z,r,s) for k in range(nK) for r in range(nP) for s in range(nP)) if z < NN and y < nP else 0
def tm5_1(z: Nat, y: Nat) -> Real:
    return (-1)*sum(sT(k,y,r,s)*sF(k,z,s,r) for k in range(nK) for r in range(nP) for s in range(nP)) if z < NN and y < nP else 0
def tm5_2(z: Nat, s: Nat, v: Nat, y: Nat) -> Real:
    return (2)*sum(sT(k,y,r,s)*sF(k,z,r,v) for k in range(nK) for r in range(nP)) if z < NN and s < nP else 0
def tm5_3(z: Nat, r: Nat, y: Nat, u: Nat) -> Real:
    return (-1)*sum(sT(k,y,r,s)*sF(k,z,u,s) for k in range(nK) for s in range(nP)) if z < NN and r < nP else 0
def tm5_4(z: Nat, r: Nat, v: Nat, y: Nat) -> Real:
    return (-1)*sum(sT(k,y,r,s)*sF(k,z,s,v) for k in range(nK) for s in range(nP)) if z < NN and r < nP else 0
def tm5_5(z: Nat, s: Nat, u: Nat, y: Nat) -> Real:
    return (-1)*sum(sT(k,y,r,s)*sF(k,z,u,r) for k in range(nK) for r in range(nP)) if z < NN and s < nP else 0
def tm6_0(z: Nat, y: Nat) -> Real:
    return (1)*sum(sE(k,y,r,s)*sQ(k,z,r,s) for k in range(nK) for r in range(nP) for s in range(nP)) if z < NN and y < NN else 0
def tm7_0(s: Nat, q: Nat) -> Real:
    return (1)*sum(sS(l,p,q)*sS(l,p,s) for l in range(nG) for p in range(nP)) if s < nP and q < nP else 0
def tm7_1(s: Nat, p: Nat, r: Nat, q: Nat) -> Real:
    return (1)*sum(sS(l,p,q)*sS(l,r,s) for l in range(nG)) if s < nP and p < nP else 0
def tm8_0(p: Nat, q: Nat) -> Real:
    return (-2)*sum(s0(l)*sS(l,p,q) for l in range(nG)) if p < nP and q < nP else 0
tm9_0 = (1)*sum(s0(l)*s0(l) for l in range(nG))
def tm10_0(s: Nat, q: Nat) -> Real:
    return (3/2)*sum(s3(l,p,q)*s3(l,p,s) for l in range(nG) for p in range(nP)) if s < nP and q < nP else 0
def tm10_1(s: Nat, p: Nat, q: Nat, r: Nat) -> Real:
    return (-1)*sum(s3(l,p,q)*s3(l,r,s) for l in range(nG)) if s < nP and p < nP else 0
def tm10_2(s: Nat, p: Nat, r: Nat, q: Nat) -> Real:
    return (-1/2)*sum(s3(l,p,q)*s3(l,r,s) for l in range(nG)) if s < nP and p < nP else 0
cf0 = tm2_0+tm9_0
@table(NN,NN)
def cf2(x: Nat, y: Nat) -> Real:
    return tm0_0(x,y)+tm2_1(x,y)+tm3_0(x,y)+tm3_1(x,y)+tm5_0(x,y)+tm5_1(x,y)+tm6_0(x,y)+tm7_0(x,y)+tm8_0(x,y)+tm10_0(x,y)
@table(NN,NN,nP,nP)
def cf4(x: Nat, y: Nat, r: Nat, s: Nat) -> Real:
    return tm1_0(x,y,r,s)+tm3_2(x,y,r,s)+tm4_0(x,y,r,s)+tm5_2(x,y,r,s)+tm5_3(x,y,r,s)+tm5_4(x,y,r,s)+tm5_5(x,y,r,s)+tm7_1(x,y,r,s)+tm10_1(x,y,r,s)+tm10_2(x,y,r,s)

def uC(k: Nat) -> Real: ...
def uU(k: Nat) -> Real: ...
def dZ(p: Nat, q: Nat, r: Nat, s: Nat) -> Real: ...
def pI(k: Nat) -> Nat: ...
def pJ(k: Nat) -> Nat: ...
@table(NN+1)
def off(k: Nat) -> Nat:
    return sum(i+1 for i in range(k))
NP = off(NN)
@table(NN,NN)
def ix(i: Nat, j: Nat) -> Nat:
    return off(i)+j if j <= i else off(j)+i
assert all(pI(off(i)+j) == i and pJ(off(i)+j) == j for i in range(NN) for j in range(i+1))
assert all(0 <= uC(k) for k in range(13))
def uM(b: Real, k: Nat) -> Real:
    return b*uC(k)/(b+uC(k))
@table(sz(16),sz(16),sz(16),sz(16),13)
def uE(a: Nat, b: Nat, c: Nat, d: Nat, k: Nat) -> Real:
    return -((ca(a)+ca(b))*uM(ca(c)+ca(d),k)/(ca(a)+ca(b)+uM(ca(c)+ca(d),k)))
@table(sz(16),sz(16),sz(16),sz(16),13)
def uF(a: Nat, b: Nat, c: Nat, d: Nat, k: Nat) -> Real:
    return uU(k)*sqrt(pi/(ca(c)+ca(d)+uC(k)))**3*sqrt(pi/(ca(a)+ca(b)+uM(ca(c)+ca(d),k)))**3
def uSum(a: Nat, b: Nat, c: Nat, d: Nat, r: Real) -> Real:
    return sum(uF(a,b,c,d,k)*exp(uE(a,b,c,d,k)*r) for k in range(13))
def u4(i: Nat, j: Nat, k: Nat, l: Nat) -> Real:
    return pC(MT+i,MT+j)*pC(MT+k,MT+l)*uSum(cl(i),cl(j),cl(k),cl(l),pD(MT+i,MT+j,MT+k,MT+l))
@table(NP,NP)
def uTab(a: Nat, b: Nat) -> Real:
    return u4(pI(a),pJ(a),pI(b),pJ(b)) if b <= a else 0
def uG(a: Nat, b: Nat) -> Real:
    return uTab(a,b) if b <= a else uTab(b,a)
@table(2,NP,NP)
def uP(t: Nat, a: Nat, b: Nat) -> Real:
    return uG(ix(pI(a),pI(b)),ix(pJ(a),pJ(b)))+sg(t)*uG(ix(pI(a),pJ(b)),ix(pJ(a),pI(b)))
def bG0(x: Nat, y: Nat, r: Nat, s: Nat) -> Real:
    return cf4(x,y,r,s)+(dZ(x,y,r,s) if x < nP and y < nP else 0)
@table(nP,nP,NN,NN)
def bG(r: Nat, s: Nat, x: Nat, y: Nat) -> Real:
    return (bG0(x,y,r,s)+bG0(y,x,s,r))/2
@table(nP,nP,NN,NN)
def bX1(r: Nat, s: Nat, l: Nat, x: Nat) -> Real:
    return sum(bG(r,s,x,y)*mU(y,l) for y in range(NN))
@table(nP,nP,NN,NN)
def bX(r: Nat, s: Nat, k: Nat, l: Nat) -> Real:
    return sum(bX1(r,s,l,x)*mU(x,k) for x in range(NN))
@table(2,nP,nP,NP)
def bXP(t: Nat, r: Nat, s: Nat, b: Nat) -> Real:
    return (bX(r,s,pI(b),pJ(b))+sg(t)*bX(r,s,pJ(b),pI(b)))/(2 if pJ(b) < pI(b) else 4)
@table(NP,2,nP,nP)
def bTP(a: Nat, t: Nat, r: Nat, s: Nat) -> Real:
    return sum(bXP(t,r,s,b)*uP(t,a,b) for b in range(NP)) if s <= r else 0
def bT1(r: Nat, s: Nat, a: Nat) -> Real:
    return bTP(a,0,r,s)+bTP(a,1,r,s) if s <= r else bTP(a,0,s,r)-bTP(a,1,s,r)
@table(nP,nP,NN,NN)
def bT2(r: Nat, s: Nat, i: Nat, j: Nat) -> Real:
    return bT1(r,s,off(i)+j) if j <= i else bT1(s,r,off(j)+i)
@table(nP,nP,nP,nP)
def bB(p: Nat, q: Nat, r: Nat, s: Nat) -> Real:
    return sum(bX(p,q,i,j)*bT2(r,s,i,j) for i in range(NN) for j in range(NN))
def sZ(p: Nat, q: Nat, r: Nat, s: Nat) -> Real:
    return dZ(p,q,r,s)-bB(p,q,r,s)/2

def me(i: Nat) -> Real: ...
def rN(r: Real, R: Real, k: Nat) -> Real:
    return qm_below_poles(par(3),-1,4,r,R,k)+sum(qm_below_gaussian(nW(j),nA(j),4,r,R,k) for j in range(nN))
def rV(r: Real, R: Real, k: Nat) -> Real:
    return qm_below_poles(0,1,4,r,R,k)+sum(qm_below_gaussian(-kW(j),kT(j),4,r,R,k) for j in range(8))
def rU(r: Real, R: Real, k: Nat) -> Real:
    return sum(qm_below_gaussian(uU(j+1),uC(j+1),4,r,R,k) for j in range(12))
def lU(r: Real, R: Real) -> Real:
    return rU(r,R,0)+sum(min(0,rU(r,R,k+1)) for k in range(4))+uU(0)
def lV(r: Real, R: Real) -> Real:
    return rV(r,R,0)+sum(min(0,rV(r,R,k+1)) for k in range(4))+par(5)
assert 0 < par(3) and uC(0) == 0 and me(0) == 0 and me(sz(17)) == 0 and 0 < sz(17)
assert all(0 <= nA(j) for j in range(nN))
assert all(0 <= kT(j) and 0 <= kW(j) for j in range(8))
assert all(-par(4) <= rN(me(i),me(i+1),0)+sum(min(0,rN(me(i),me(i+1),k+1)) for k in range(4)) for i in range(sz(17)))
assert all(0 <= me(i) and 0 < lU(me(i),me(i+1)) and 1 <= lU(me(i),me(i+1))*lV(me(i),me(i+1)) for i in range(sz(17)))

tm11_0 = (4)*sum(sZ(p,q,p,q) for p in range(nP) for q in range(nP))
tm11_1 = (-2)*sum(sZ(p,q,q,p) for p in range(nP) for q in range(nP))
def tm11_2(s: Nat, q: Nat) -> Real:
    return (-2)*sum(sZ(p,q,p,s) for p in range(nP)) if s < nP and q < nP else 0
def tm11_3(r: Nat, p: Nat) -> Real:
    return (-2)*sum(sZ(p,q,r,q) for q in range(nP)) if r < nP and p < nP else 0
def tm11_4(r: Nat, q: Nat) -> Real:
    return (1)*sum(sZ(p,q,r,p) for p in range(nP)) if r < nP and q < nP else 0
def tm11_5(s: Nat, p: Nat) -> Real:
    return (1)*sum(sZ(p,q,q,s) for q in range(nP)) if s < nP and p < nP else 0
cq0 = tm11_0+tm11_1
@table(NN,NN)
def cq2(x: Nat, y: Nat) -> Real:
    return tm11_2(x,y)+tm11_3(x,y)+tm11_4(x,y)+tm11_5(x,y)

def gsC(s: Nat, i: Nat, p: Nat) -> Real: ...
MH = sz(1)
NH = sz(2)
@table(2,8,8)
def hW(s: Nat, i: Nat, j: Nat) -> Real:
    return sum(gsC(s,j,p)*sum(gS(MH+p,MH+q)*gsC(s,i,q) for q in range(NH)) for p in range(NH))-sum(hW(s,k,j)*hW(s,k,i)/hW(s,k,k) for k in range(i))
@table(2,8,NH)
def hU(s: Nat, i: Nat, p: Nat) -> Real:
    return (gsC(s,i,p)-sum(hW(s,k,i)/sqrt(hW(s,k,k))*hU(s,k,p) for k in range(i)))/sqrt(hW(s,i,i))
assert all(0 < hW(s,i,i) for s in range(2) for i in range(8))
@table(NH,NH)
def hPa(p: Nat, q: Nat) -> Real:
    return sum(hU(0,i,p)*hU(0,i,q) for i in range(8))
@table(NH,NH)
def hPb(p: Nat, q: Nat) -> Real:
    return sum(hU(1,i,p)*hU(1,i,q) for i in range(7))
def hOne(i: Nat, j: Nat) -> Real:
    return -gL(i,j)/2-sum(nZ(a)*(2*pi/pA(i,j)*(pC(i,j)*boys(0,pA(i,j)*sum((pX(i,j,k)-nX(a,k))**2 for k in range(3))))) for a in range(5))
def hTwo(i: Nat, j: Nat, p: Nat, q: Nat) -> Real:
    return pC(i,j)*pC(p,q)*cou(pA(i,j),pA(p,q),pD(i,j,p,q))
def hDen(p: Nat, q: Nat, r: Nat, s: Nat) -> Real:
    return (hPa(p,q)+hPb(p,q))*(hPa(r,s)+hPb(r,s))-hPa(p,s)*hPa(q,r)-hPb(p,s)*hPb(q,r)
def hlf(i: Nat, j: Nat) -> Real:
    return 1 if j < i else 1/2
EHF = Enn+sum((hPa(p,q)+hPb(p,q))*hOne(MH+p,MH+q) for p in range(NH) for q in range(NH))+sum(sum((hDen(p,q,r,s)+hDen(p,q,s,r)+hDen(q,p,r,s)+hDen(q,p,s,r))*hTwo(MH+p,MH+q,MH+r,MH+s)*hlf(r,s) for r in range(NH) for s in range(r+1))*hlf(p,q) for p in range(NH) for q in range(p+1))/2

def nF(k: Nat, p: Nat) -> Real: ...
@table(NN,NN)
def nGr(p: Nat, q: Nat) -> Real:
    return sum(nF(k,p)*nF(k,q) for k in range(NN))
def sQb(b: Nat, p: Nat) -> Real:
    return srQ(p) if srB(p) == b else 0
def eSb(b: Nat) -> Real:
    return sum(sQb(b,p)*exp(-kT(b)*gD(p,q))*sQb(b,q) for p in range(nS) for q in range(nS))
eS = sum(kW(b)*(15/2+eSb(b)/2) for b in range(8))
ELO = Enn-eS-105*par(5)+15*(par(0)-15*par(4))-cf0-cq0-2*sum(nGr(p,p) for p in range(NN))
assert nS <= MS+Mt and all(kT(srB(p)) == gA(p) for p in range(nS))
assert all(nI(a,k) < MS+Mt and gA(nI(a,k)) == nA(k) and cen(nI(a,k)) == a for a in range(5) for k in range(nN))
assert psd(NN, lambda p,q: oQ(p,q)-cf2(p,q)-cq2(p,q)+nGr(p,q))

assert show(EHF)-show(ELO) < 2.8128
assert psd(nP*nP, lambda i,j: sZ(i//nP,i%nP,j//nP,j%nP))
```

The certificate's arrays, by value or by size: dA: 1858; dX: 1858 × 3; par = [-0.19, 0.1, 0.5286576833696177, 5.394787737846609e-08, 0.0014363722865190557, 0.003188591186666781]; dC: 1276; kT: 8; kW: 8; nA: 31; nW: 31; srQ: 46; mC: 127 × 127; ca: 59; wa: 30; pY: 1276 × 41; pF: 41 × 127; oW: 127 × 340; oY: 127 × 127; sL: 138 × 127; sM: 138 × 9; sT: 138 × 127 × 9 × 9; sS: 81 × 9 × 9; s3: 81 × 9 × 9; s0: 81; sI: 9; uC: 13; uU: 13; dZ: 9 × 9 × 9 × 9; me: 139000; gsC: 2 × 8 × 97; nF: 127 × 127; sz = [1858, 1761, 97, 127, 9, 138, 81, 145, 56, 1220, 46, 31, 340, 41, 59, 30, 18, 138999]; cen: 1858; cl: 340; wl: 145; srB: 46; nI: 5 × 31; pI: 8128; pJ: 8128.

The calls to `show` printed:

```text
[-50.32342426258388695930902 +/- 5.56e-14]
[-47.51137179970309309198628 +/- 2.60e-24]
```

## Proof

Comments that start with `-->` or `/->` are Lean's own output: what is new in the first goal and its hypotheses before the next tactic, apart from very long entries. In them, … is a subterm that hasn't changed since that goal or hypothesis was last shown.

```lean
-- Left out here: 1246 repetitive declarations (Config, unit, unitOf, …, minorant_poles).
section
noncomputable section
namespace My
open QM Numerics Finset MeasureTheory Filter Topology
macro "Σ< " i:ident n:term:max ", " b:term:67 : term => `(Finset.sum (Finset.range $n) (fun $i => $b))
lemma sc {n : ℕ} {f g : ℕ → ℝ} (h : ∀ i < n, f i = g i) : (Σ< i n, f i) = Σ< i n, g i := sum_congr rfl fun i hi => h i (mem_range.1 hi)
def pt (X : ℕ → ℝ) : Space := !₂[X 0, X 1, X 2]
def dd (X Y : ℕ → ℝ) : ℝ := Σ< k 3, (X k - Y k)^2
def G (a : ℝ) (X : ℕ → ℝ) (x : Space) : ℝ := Real.exp (-a * ‖x - pt X‖^2)
lemma nsq (x : Space) (X) : ‖x - pt X‖^2 = (x 0-X 0)^2+(x 1-X 1)^2+(x 2-X 2)^2 := by
  simp [EuclideanSpace.norm_sq_eq, Fin.sum_univ_three, pt]
lemma dde (X Y) : dd X Y = (X 0-Y 0)^2+(X 1-Y 1)^2+(X 2-Y 2)^2 := by simp [dd, sum_range_succ]
@[simp] lemma pt0 (X) : pt X 0 = X 0 := rfl
@[simp] lemma pt1 (X) : pt X 1 = X 1 := rfl
@[simp] lemma pt2 (X) : pt X 2 = X 2 := rfl
lemma Gg (a X) : G a X = gto a (pt X) 0 := by ext x; /-> x : Space  ⊢ G a X x = gto a (pt X) 0 x -/ simp [G,gto]
variable {a b : ℝ} {X Y : ℕ → ℝ}
lemma Gmul (h : 0 < a+b) (x) : G a X x * G b Y x = Real.exp (-(a*b/(a+b))*dd X Y) * G (a+b) (fun k => (a*X k+b*Y k)/(a+b)) x := by
  simp only [G, ← Real.exp_add, nsq, dde]; congr 1; field_simp; /-> ⊢ (-(a * ((x.ofLp 0 - X 0) ^ 2 + (x.ofLp 1 - X 1) ^ 2 + (x.ofLp 2 - X 2) ^ 2)) + -(b * ((x.ofLp 0 - Y 0) ^ 2 + (x.ofLp 1 - Y 1) ^ 2 + (x.ofLp 2 - Y 2) ^ 2))) * (a + b) = -(a * b * ((X 0 - Y 0) ^ 2 + (X 1 - Y 1) ^ 2 + (X 2 - Y 2) ^ 2)) + -((x.ofLp 0 * (a + b) - (a * X 0 + b * Y 0)) ^ 2 + (x.ofLp 1 * (a + b) - (a * X 1 + b * Y 1)) ^ 2 + (x.ofLp 2 * (a + b) - (a * X 2 + b * Y 2)) ^ 2) -/ ring
lemma Gov (h : 0 < a+b) : ∫ x, G a X x * G b Y x = ov a b (dd X Y) := by
  simp only [Gg, gto_overlap h, Fin.prod_univ_three, ov, dde, mul_add, Real.exp_add]
  --> ⊢ qm_overlap a ((pt X).ofLp 0) (0 0) b ((pt Y).ofLp 0) (0 0) * qm_overlap a ((pt X).ofLp 1) (0 1) b ((pt Y).ofLp 1) (0 1) * qm_overlap a ((pt X).ofLp 2) (0 2) b ((pt Y).ofLp 2) (0 2) = Real.exp (-(a * b / (a + b)) * (X 0 - Y 0) ^ 2) * Real.exp (-(a * b / (a + b)) * (X 1 - Y 1) ^ 2) * Real.exp (-(a * b / (a + b)) * (X 2 - Y 2) ^ 2) * √(Real.pi / (a + b)) ^ 3
  simp [qm_overlap,qm_product,qm_expansion]; /-> ⊢ Real.exp (-(a * b / (a + b) * (X 0 - Y 0) ^ 2)) * √(Real.pi / (a + b)) * (Real.exp (-(a * b / (a + b) * (X 1 - Y 1) ^ 2)) * √(Real.pi / (a + b))) * (Real.exp (-(a * b / (a + b) * (X 2 - Y 2) ^ 2)) * √(Real.pi / (a + b))) = Real.exp (-(a * b / (a + b) * (X 0 - Y 0) ^ 2)) * Real.exp (-(a * b / (a + b) * (X 1 - Y 1) ^ 2)) * Real.exp (-(a * b / (a + b) * (X 2 - Y 2) ^ 2)) * √(Real.pi / (a + b)) ^ 3 -/ ring
lemma Glap : lap (G a X) = fun x => ∑ k : Fin 3, ((-2*a)*gto a (pt X) 0 x+(4*a^2)*gto a (pt X) (Function.update 0 k 2) x) := by
  rw [Gg,lap_gto]; /-> ⊢ (fun x => ∑ k, (↑(0 k) * (↑(0 k) - 1) * gto a (pt X) (Function.update 0 k (0 k - 2)) x - 2 * a * (2 * ↑(0 k) + 1) * gto a (pt X) 0 x + 4 * a ^ 2 * gto a (pt X) (Function.update 0 k (0 k + 2)) x)) = … -/ simp
lemma Glap' (ha : 0<a) {f : Space → ℝ} (hf : Rapid f) : ∫ x, lap (G a X) x*f x = ∑ k : Fin 3, ((-2*a)*(∫ x, gto a (pt X) 0 x*f x)+(4*a^2)*∫ x, gto a (pt X) (Function.update 0 k 2) x*f x) := by
  simp only [Glap, sum_mul, add_mul, mul_assoc]
  --> ⊢ ∫ (x : Space), ∑ x_1, (-2 * (a * (gto a (pt X) 0 x * f x)) + 4 * (a ^ 2 * (gto a (pt X) (Function.update 0 x_1 2) x * f x))) = ∑ x, (-2 * (a * …) + 4 * (a ^ 2 * ∫ (x_1 : Space), gto a (pt X) (Function.update 0 x 2) x_1 * f x_1))
  simp (disch := intros; fun_prop (disch := assumption)) only [integral_finsetSum, integral_add, integral_const_mul]
lemma Gov1 (ha : 0<a) (hb : 0<b) : ∫ x, lap (G a X) x * G b Y x = ov1 a b (dd X Y) := by
  have h := add_pos ha hb
  --> h : 0 < a + b
  rw [Glap' ha (by unfold G; /-> ⊢ Rapid fun x => Real.exp (-b * ‖x - pt Y‖ ^ 2) -/ fun_prop (disch := assumption))]
  --> ⊢ ∑ k, ((-2 * a * ∫ (x : Space), gto a (pt X) 0 x * G b Y x) + 4 * a ^ 2 * ∫ (x : Space), gto a (pt X) (Function.update 0 k 2) x * G b Y x) = ov1 a b (dd X Y)
  simp only [Gg, gto_overlap h, Fin.prod_univ_three, Fin.sum_univ_three, ov1, ov, dde, mul_add, Real.exp_add]
  simp [qm_overlap,qm_product,qm_expansion]; field_simp; /-> ⊢ -(2 ^ 2 * (a + b) ^ 2) + a * 4 * (2 * b ^ 2 * (Y 0 - X 0) ^ 2 + (a + b)) + (-(2 ^ 2 * (a + b) ^ 2) + a * 4 * (2 * b ^ 2 * (Y 1 - X 1) ^ 2 + (a + b))) + (-(2 ^ 2 * (a + b) ^ 2) + a * 4 * (2 * b ^ 2 * (Y 2 - X 2) ^ 2 + (a + b))) = 2 * b * (a * b * 4 * ((X 0 - Y 0) ^ 2 + (X 1 - Y 1) ^ 2 + (X 2 - Y 2) ^ 2) - (a + b) * 6) -/ ring
lemma Gov2 (ha : 0<a) (hb : 0<b) : ∫ x, lap (G a X) x * lap (G b Y) x = ov2 a b (dd X Y) := by
  have h := add_pos ha hb
  --> h : 0 < a + b
  rw [Glap' ha (by rw [Glap]; /-> ⊢ Rapid fun x => ∑ k, (-2 * b * gto b (pt Y) 0 x + 4 * b ^ 2 * gto b (pt Y) (Function.update 0 k 2) x) -/ fun_prop (disch := assumption))]
  --> ⊢ ∑ k, ((-2 * a * ∫ (x : Space), gto a (pt X) 0 x * lap (G b Y) x) + 4 * a ^ 2 * ∫ (x : Space), gto a (pt X) (Function.update 0 k 2) x * lap (G b Y) x) = ov2 a b (dd X Y)
  have e l := Glap' (X:=Y) hb (f := gto a (pt X) l) (by fun_prop (disch := assumption))
  --> e : ∀ (l : Fin 3 → ℕ), ∫ (x : Space), lap (G b Y) x * gto a (pt X) l x = ∑ k, ((-2 * b * ∫ (x : Space), gto b (pt Y) 0 x * gto a (pt X) l x) + 4 * b ^ 2 * ∫ (x : Space), gto b (pt Y) (Function.update 0 k 2) x * gto a (pt X) l x)
  simp only [mul_comm _ (lap _ _), e]
  --> ⊢ ∑ x, (-2 * a * ∑ k, ((-2 * b * ∫ (x : Space), gto b (pt Y) 0 x * gto a (pt X) 0 x) + 4 * b ^ 2 * ∫ (x : Space), gto b (pt Y) (Function.update 0 k 2) x * gto a (pt X) 0 x) + 4 * a ^ 2 * ∑ k, ((-2 * b * ∫ (x_1 : Space), gto b (pt Y) 0 x_1 * gto a (pt X) (Function.update 0 x 2) x_1) + 4 * b ^ 2 * ∫ (x_1 : Space), gto b (pt Y) (Function.update 0 k 2) x_1 * gto a (pt X) (Function.update 0 x 2) x_1)) = ov2 a b (dd X Y)
  simp only [mul_comm (gto b _ _ _) (gto a _ _ _)]
  simp only [gto_overlap h, Fin.prod_univ_three, Fin.sum_univ_three, ov2, ov, dde, mul_add, Real.exp_add]
  simp [qm_overlap,qm_product,qm_expansion]; field_simp; ring
lemma qe0 (h u v) : qm_expansion 0 0 0 h u v = 1 := by rw [qm_expansion]; simp
lemma qg0 (x) : qm_gauss_coefficient 0 0 x = 1 := by rw [qm_gauss_coefficient]; simp
lemma Gcou (ha : 0<a) (hb : 0<b) : ∫ x, ∫ y, G a X x * G b Y y/‖x-y‖ = cou a b (dd X Y) := by
  have e a X x : G a X x = gto (a/2) (pt X) 0 x*gto (a/2) (pt X) 0 x := by
    simp [G,gto,← Real.exp_add]; /-> ⊢ -(a * ‖x - pt X‖ ^ 2) = -(a / 2 * ‖x - pt X‖ ^ 2) + -(a / 2 * ‖x - pt X‖ ^ 2) -/ ring
  have p a X (h : 0<a) : productCentre (a/2) X (a/2) X = X := by
    ext k; simp [productCentre]; field_simp; /-> k : Fin 3  ⊢ X.ofLp k * (1 + 1) = 2 * X.ofLp k -/ ring
  simp only [e]
  --> ⊢ ∫ (x : Space) (y : Space), gto (a / 2) (pt X) 0 x * gto (a / 2) (pt X) 0 x * (gto (b / 2) (pt Y) 0 y * gto (b / 2) (pt Y) 0 y) / ‖x - y‖ = cou a b (dd X Y)
  rw [gto_repulsion (by positivity) (by positivity),p _ _ ha,p _ _ hb]
  --> ⊢ (2 * Real.pi ^ 2 * √(Real.pi / (a / 2 + a / 2 + (b / 2 + b / 2))) / ((a / 2 + a / 2) * (b / 2 + b / 2)) * hermiteSum (a / 2) (pt X) 0 (a / 2) (pt X) 0 fun t => hermiteSum (b / 2) (pt Y) 0 (b / 2) (pt Y) 0 fun s => (-1) ^ (s 0 + s 1 + s 2) * hermiteCoulomb 0 ((a / 2 + a / 2) * (b / 2 + b / 2) / (a / 2 + a / 2 + (b / 2 + b / 2))) (t + s) (pt X - pt Y)) = cou a b (dd X Y)
  simp [hermiteSum,qm_product,qe0,hermiteCoulomb_eq_sum,qg0,cou,dde]
lemma Ap (i) : 0 < gA i := by unfold gA; /-> ⊢ 0 < if 0 < dA i then dA i else 1 -/ split_ifs <;> simp [*]
lemma pAp (i j) : 0 < pA i j := add_pos (Ap i) (Ap j)
def g (i : ℕ) (x : Space) : ℝ := G (gA i) (gX i) x
@[fun_prop] lemma gT (i) : Trial (g i) := by
  have := Ap i; unfold g G; /-> this : 0 < gA i  ⊢ Trial fun x => Real.exp (-gA i * ‖x - pt (gX i)‖ ^ 2) -/ fun_prop (disch := assumption)
@[fun_prop] lemma gC (i) : ContDiff ℝ 2 (g i) :=
  (contDiff_const.mul ((contDiff_id.sub contDiff_const).norm_sq ℝ)).exp
def lg (i : ℕ) (x : Space) : ℝ := lap (G (gA i) (gX i)) x
@[fun_prop] lemma lgT (i) : Trial (lg i) := by
  have := Ap i; unfold lg; rw [Glap]; /-> this : 0 < gA i  ⊢ Trial fun x => (fun x => ∑ k, (-2 * gA i * gto (gA i) (pt (gX i)) 0 x + 4 * gA i ^ 2 * gto (gA i) (pt (gX i)) (Function.update 0 k 2) x)) x -/ fun_prop (disch := assumption)
lemma gg (i j x) : g i x*g j x = pC i j*G (pA i j) (pX i j) x := Gmul (pAp i j) x
lemma iS (i j) : ∫ x, g i x*g j x = gS i j := Gov (pAp i j)
lemma iL (i j) : ∫ x, lg i x*g j x = gL i j := Gov1 (Ap i) (Ap j)
lemma ggreen (i) {v u : Space → ℝ} (hv : Weight v) (hu : Trial u) : form₁ v (g i) u = ∫ x, (-lg i x/2+v x*g i x)*u x :=
  green₁ [] hv (gT i) hu (by fun_prop) (fun _ _ => (gC i).contDiffAt) (fun _ _ => rfl)
def J (f h : Space → ℝ) : ℝ := ∫ x, ∫ y, f x*h y/‖x-y‖
lemma Jc {f h} (hf : Rapid f) (hh : Rapid h) : J f h = J h f :=
  (posKernel_coulomb (u := fun a : {f : Space → ℝ // Rapid f} => a.1) (fun a => a.2)).symm ⟨f,hf⟩ ⟨h,hh⟩
lemma nuc : nuclei = nucleiOf 5 nZ nX := by
  simp [nuclei,nucleiOf,List.range_succ,nZ,nX,pick]
lemma tri (n) (f : ℕ → ℕ → ℝ) : (Σ< i n, Σ< j n, f i j) = Σ< i n, Σ< j (i+1), (f i j+f j i)*(if j< i then 1 else 1/2) := by
  induction n with
  --> ⊢ ∑ i ∈ range 0, ∑ j ∈ range 0, f i j = ∑ i ∈ range 0, …
  | zero => simp
  | succ n ih =>
    --> ih : ∑ i ∈ range n, ∑ j ∈ range n, f i j = ∑ i ∈ range n, ∑ j ∈ range (i + 1), (f i j + f j i) * if j < i then 1 else 1 / 2
    --> ⊢ ∑ i ∈ range (n + 1), ∑ j ∈ range (n + 1), f i j = ∑ i ∈ range (n + 1), …
    rw [sum_range_succ _ n, sum_range_succ (fun i => Σ< j (i+1), (f i j+f j i)*(if j< i then 1 else 1/2)), ← ih]
    --> ⊢ ∑ x ∈ range n, ∑ j ∈ range (n + 1), f x j + ∑ j ∈ range (n + 1), f n j = ∑ i ∈ range n, ∑ j ∈ range n, f i j + ∑ j ∈ range (n + 1), (f n j + f j n) * if j < n then 1 else 1 / 2
    have : (Σ< j n, (f n j+f j n)*(if j<n then 1 else 1/2)) = Σ< j n, (f n j+f j n) := sc fun j h => by simp [h]
    simp only [sum_range_succ, this, sum_add_distrib, lt_irrefl, if_false]; /-> ⊢ ∑ x ∈ range n, ∑ j ∈ range n, f x j + ∑ x ∈ range n, f x n + (∑ j ∈ range n, f n j + f n n) = ∑ x ∈ range n, ∑ j ∈ range n, f x j + (∑ j ∈ range n, f n j + ∑ x ∈ range n, f x n + (f n n + f n n) * (1 / 2)) -/ ring
lemma poin (i) {u : Space → ℝ} (hu : Trial u) : ∫ x, g i x*u x^2 ≤ √(gA i/Real.pi)^3*(∫ x, g i x*u x)^2+(∫ x, g i x*gradSq u x)/(2*gA i) := by
  have ha := Ap i
  --> ha : 0 < gA i
  have h := gaussian_poincare ha (pt (gX i)) 1 hu
  --> h : (2 * gA i * ↑1 * ∫ (x : Space), Real.exp (-gA i * ‖x - pt (gX i)‖ ^ 2) * u x ^ 2) - ∑ m ∈ shellsBelow 1, 2 * gA i * (↑1 - ↑(m 0) - ↑(m 1) - ↑(m 2)) * (∫ (x : Space), oscillatorState (fun x => gA i) (pt (gX i)) m x * Real.exp (-(gA i / 2) * ‖x - pt (gX i)‖ ^ 2) * u x) ^ 2 ≤ ∫ (x : Space), Real.exp (-gA i * ‖x - pt (gX i)‖ ^ 2) * gradSq u x
  have e x : oscillatorState (fun _ => gA i) (pt (gX i)) ![0,0,0] x * Real.exp (-(gA i/2)*‖x-pt (gX i)‖^2) = √√(gA i/Real.pi)^3*g i x := by
    have : g i x = Real.exp (-(gA i/2)*‖x-pt (gX i)‖^2)^2 := by rw [sq (Real.exp _),← Real.exp_add,g,G]; congr 1; /-> ⊢ -gA i * ‖x - pt (gX i)‖ ^ 2 = -(gA i / 2) * ‖x - pt (gX i)‖ ^ 2 + -(gA i / 2) * ‖x - pt (gX i)‖ ^ 2 -/ ring
    simp only [this,nsq,mul_add,Real.exp_add]
    --> ⊢ … * (Real.exp (-(gA i / 2) * (x.ofLp 0 - gX i 0) ^ 2) * Real.exp (-(gA i / 2) * (x.ofLp 1 - gX i 1) ^ 2) * Real.exp (-(gA i / 2) * (x.ofLp 2 - gX i 2) ^ 2)) = √√(gA i / Real.pi) ^ 3 * (Real.exp (-(gA i / 2) * (x.ofLp 0 - gX i 0) ^ 2) * Real.exp (-(gA i / 2) * (x.ofLp 1 - gX i 1) ^ 2) * Real.exp (-(gA i / 2) * (x.ofLp 2 - gX i 2) ^ 2)) ^ 2
    simp [oscillatorState,oscillatorMode,Fin.prod_univ_three]; ring
  --> e : ∀ (x : Space), oscillatorState (fun x => gA i) (pt (gX i)) ![0, 0, 0] x * Real.exp (-(gA i / 2) * ‖x - pt (gX i)‖ ^ 2) = √√(gA i / Real.pi) ^ 3 * g i x
  simp only [sum_shellsBelow, sum_range_one, Nat.sub_zero, e] at h
  --> h : … - 2 * gA i * (↑1 - ↑(![0, 0, 0] 0) - ↑(![0, 0, 0] 1) - ↑(![0, 0, 0] 2)) * (∫ (x : Space), √√(gA i / Real.pi) ^ 3 * g i x * u x) ^ 2 ≤ …
  simp only [mul_assoc (_^3), integral_const_mul, mul_pow] at h
  --> h : … - … * ((√√(gA i / Real.pi) ^ 3) ^ 2 * (∫ (a : Space), g i a * u a) ^ 2) ≤ …
  rw [pow_right_comm, Real.sq_sqrt (Real.sqrt_nonneg _)] at h
  --> h : … - … * (√(gA i / Real.pi) ^ 3 * (∫ (a : Space), g i a * u a) ^ 2) ≤ …
  rw [← sub_le_iff_le_add', le_div_iff₀ (by positivity)]
  --> ⊢ ((∫ (x : Space), g i x * u x ^ 2) - …) * (2 * gA i) ≤ ∫ (x : Space), g i x * gradSq u x
  simp [g,G] at h ⊢; linarith
end My
end
end

-- Module Oc
def Oc.Facts : Prop :=
  (∀ «p» : ℕ, «p» < Numerics.«MT» → (∀ «k» : ℕ, «k» < (3 : ℕ) → ((|(Numerics.«gX» «p» «k»)|) ≤ (90 : ℝ)))) ∧
  (∀ «t» : ℕ, «t» < (2 : ℕ) → ((Numerics.«oB» «t») ≤ (∑ «p» ∈ Finset.range Numerics.«MT», ((min (0 : ℝ) (Numerics.«oC» «t» «p»)) * (Real.exp ((-(Numerics.«gA» «p»)) * (Nat.cast ((4000 : ℕ) ^ (2 : ℕ)) : ℝ))))))) ∧
  (∀ «t» : ℕ, «t» < (2 : ℕ) → ((Numerics.«bad» (30 : ℕ) «t» (Numerics.«oB» «t») ((-(1 : ℝ)) / (2 : ℝ)) (0 : ℝ) (0 : ℝ) (4096 : ℝ)) = (0 : ℕ))) ∧
  True
section
noncomputable section
namespace My
open QM Numerics Finset MeasureTheory Filter Topology
set_option maxHeartbeats 1000000
lemma chord (a l s H : ℝ) (h : l ≤ s) (k : s ≤ H) : Real.exp (-a*s) ≤ Real.exp (-a*l)+(Real.exp (-a*H)-Real.exp (-a*l))/(H-l)*(s-l) := by
  rcases h.eq_or_lt with rfl|h
  --> h : l ≤ l;  k : l ≤ H
  --> ⊢ Real.exp (-a * l) ≤ Real.exp (-a * l) + (Real.exp (-a * H) - Real.exp (-a * l)) / (H - l) * (l - l)
  · simp
  --> h : l < s
  have p : 0<H-l := by linarith
  have := convexOn_exp.2 (Set.mem_univ (-a*l)) (Set.mem_univ (-a*H)) (div_nonneg (sub_nonneg.2 k) p.le) (div_nonneg (sub_nonneg.2 h.le) p.le) (by field_simp; /-> ⊢ H - s + (s - l) = H - l -/ ring)
  --> this : Real.exp (((H - s) / (H - l)) • (-a * l) + ((s - l) / (H - l)) • (-a * H)) ≤ ((H - s) / (H - l)) • Real.exp (-a * l) + ((s - l) / (H - l)) • Real.exp (-a * H)
  simp only [smul_eq_mul] at this
  --> this : Real.exp ((H - s) / (H - l) * (-a * l) + (s - l) / (H - l) * (-a * H)) ≤ (H - s) / (H - l) * Real.exp (-a * l) + (s - l) / (H - l) * Real.exp (-a * H)
  refine le_trans (le_of_eq (congrArg _ ?_)) (this.trans_eq ?_) <;> field_simp <;> ring
lemma oterm (c p) {x y z h : ℝ} {v : Space} (a : |v 0-x| ≤ h) (b : |v 1-y| ≤ h) (d : |v 2-z| ≤ h) (l) (hl : l = if 0 ≤ c then oD p x y z else oLo p x y z h) : oAl c (gA p) l (oBe c (gA p) l p x y z h) p x y z+oBe c (gA p) l p x y z h*(‖v-pt (gX p)‖^2-oD p x y z) ≤ c*g p v := by
  have A := Ap p
  --> A : 0 < gA p
  have k {v x : ℝ} (X) (a : |v-x| ≤ h) : max 0 (|x-X|-h)^2 ≤ (v-X)^2 ∧ (v-X)^2 ≤ (|x-X|+h)^2 := by
    rw [← sq_abs (v-X)]
    --> ⊢ max 0 (|x - X| - h) ^ 2 ≤ |v - X| ^ 2 ∧ |v - X| ^ 2 ≤ (|x - X| + h) ^ 2
    exact ⟨pow_le_pow_left₀ (le_max_left _ _) (max_le (abs_nonneg _) (by linarith [abs_sub_le x v X,abs_sub_comm x v])) 2,pow_le_pow_left₀ (abs_nonneg _) (by linarith [abs_sub_le v x X]) 2⟩
  have lo : oLo p x y z h ≤ ‖v-pt (gX p)‖^2 := by rw [nsq]; /-> ⊢ oLo p x y z h ≤ (v.ofLp 0 - gX p 0) ^ 2 + (v.ofLp 1 - gX p 1) ^ 2 + (v.ofLp 2 - gX p 2) ^ 2 -/ exact add_le_add_three (k _ a).1 (k _ b).1 (k _ d).1
  have hi : ‖v-pt (gX p)‖^2 ≤ oHi p x y z h := by rw [nsq]; /-> ⊢ (v.ofLp 0 - gX p 0) ^ 2 + (v.ofLp 1 - gX p 1) ^ 2 + (v.ofLp 2 - gX p 2) ^ 2 ≤ oHi p x y z h -/ exact add_le_add_three (k _ a).2 (k _ b).2 (k _ d).2
  unfold oAl oBe g G; generalize ‖v-pt (gX p)‖^2 = s at *
  --> s : ℝ;  lo : oLo p x y z h ≤ s;  hi : s ≤ oHi p x y z h  ⊢ (long)
  split_ifs at hl ⊢ with h1 h2 h2
  --> h1 : 0 ≤ c;  hl : l = oD p x y z;  h2 : 16 < gA p * l
  --> ⊢ -0 / gA p + 0 * (s - oD p x y z) ≤ c * Real.exp (-gA p * s)
  · simp; /-> ⊢ 0 ≤ c * Real.exp (-(gA p * s)) -/ positivity
  --> h1 : 0 ≤ c;  hl : l = oD p x y z;  h2 : ¬16 < gA p * l
  --> ⊢ -(-gA p * c * Real.exp (-gA p * l)) / gA p + -gA p * c * Real.exp (-gA p * l) * (s - oD p x y z) ≤ c * Real.exp (-gA p * s)
  · rw [← hl,show -gA p*s = -gA p*l+ -gA p*(s-l) by ring,Real.exp_add,← mul_assoc c]
    --> ⊢ … + -gA p * c * Real.exp (-gA p * l) * (s - l) ≤ c * Real.exp (-gA p * l) * Real.exp (-gA p * (s - l))
    refine le_trans (le_of_eq ?_) (mul_le_mul_of_nonneg_left (Real.add_one_le_exp _) (by positivity)); field_simp; /-> ⊢ c * (1 + -(gA p * (s - l))) = c * (-(gA p * (s - l)) + 1) -/ ring
  --> h1 : ¬0 ≤ c;  hl : l = oLo p x y z h;  h2 : 16 < gA p * l
  --> ⊢ c * tiny + 0 * (s - oD p x y z) ≤ c * Real.exp (-gA p * s)
  · rw [zero_mul,add_zero]; /-> ⊢ c * tiny ≤ c * Real.exp (-gA p * s) -/ exact mul_le_mul_of_nonpos_left (Real.exp_le_exp.2 (by subst hl; nlinarith)) (by linarith)
  --> h1 : ¬0 ≤ c;  hl : l = oLo p x y z h;  h2 : ¬16 < gA p * l
  --> ⊢ c * Real.exp (-gA p * l) + c * ((Real.exp (-gA p * oHi p x y z h) - Real.exp (-gA p * l)) / (oHi p x y z h - l)) * (oD p x y z - l) + c * ((Real.exp (-gA p * oHi p x y z h) - Real.exp (-gA p * l)) / (oHi p x y z h - l)) * (s - oD p x y z) ≤ c * Real.exp (-gA p * s)
  · linarith [mul_le_mul_of_nonpos_left (chord (gA p) l s _ (hl ▸ lo) hi) (not_le.1 h1).le]
lemma olow (t) {x y z h : ℝ} {v : Space} (a : |v 0-x| ≤ h) (b : |v 1-y| ≤ h) (d : |v 2-z| ≤ h) : oLow t x y z h ≤ Σ< p MT, oC t p*g p v := by
  refine le_trans ?_ (sum_le_sum fun p _ => oterm _ p a b d _ rfl)
  --> ⊢ oLow t x y z h ≤ ∑ i ∈ range MT, (oAl (oC t i) (gA i) (if 0 ≤ oC t i then oD i x y z else oLo i x y z h) (oBe (oC t i) (gA i) (if 0 ≤ oC t i then oD i x y z else oLo i x y z h) i x y z h) i x y z + oBe (oC t i) (gA i) (if 0 ≤ oC t i then oD i x y z else oLo i x y z h) i x y z h * (‖v - pt (gX i)‖ ^ 2 - oD i x y z))
  have k {e : ℝ} (S T) (a : |e| ≤ h) : -2*h*|T|+min 0 S*h^2 ≤ 2*e*T+S*e^2 := by
    have h1 := neg_abs_le (e*T); rw [abs_mul] at h1
    --> h1 : -(|e| * |T|) ≤ e * T
    have h2 : e^2 ≤ h^2 := sq_le_sq' (abs_le.1 a).1 (abs_le.1 a).2
    nlinarith [abs_nonneg T,min_le_left 0 S,min_le_right 0 S,sq_nonneg e]
  have e (β : ℕ → ℝ) (n) : (Σ< p n, β p*(‖v-pt (gX p)‖^2-oD p x y z)) = (2*(v 0-x)*((Σ< p n, β p)*x-Σ< p n, β p*gX p 0)+(Σ< p n, β p)*(v 0-x)^2)+(2*(v 1-y)*((Σ< p n, β p)*y-Σ< p n, β p*gX p 1)+(Σ< p n, β p)*(v 1-y)^2)+(2*(v 2-z)*((Σ< p n, β p)*z-Σ< p n, β p*gX p 2)+(Σ< p n, β p)*(v 2-z)^2) := by
    induction n with
    --> ⊢ ∑ p ∈ range 0, … = 2 * (v.ofLp 0 - x) * ((∑ p ∈ range 0, β p) * x - ∑ p ∈ range 0, β p * gX p 0) + (∑ p ∈ range 0, β p) * (v.ofLp 0 - x) ^ 2 + (2 * (v.ofLp 1 - y) * ((∑ p ∈ range 0, β p) * y - ∑ p ∈ range 0, β p * gX p 1) + (∑ p ∈ range 0, β p) * (v.ofLp 1 - y) ^ 2) + (2 * (v.ofLp 2 - z) * ((∑ p ∈ range 0, β p) * z - ∑ p ∈ range 0, β p * gX p 2) + (∑ p ∈ range 0, β p) * (v.ofLp 2 - z) ^ 2)
    | zero => simp
    | succ n ih => simp only [sum_range_succ,ih]; rw [nsq,oD]; ring
  rw [sum_add_distrib,e]
  refine le_trans (le_of_eq ?_) (add_le_add le_rfl (add_le_add_three (k _ _ a) (k _ _ b) (k _ _ d)))
  simp only [oLow]; ring
lemma obad (n t B) (v : Space) : ∀ x y z h, bad n t B x y z h = 0 → |v 0-x| ≤ h → |v 1-y| ≤ h → |v 2-z| ≤ h → B ≤ Σ< p MT, oC t p*g p v := by
  induction n with
  --> ⊢ ∀ (x y z h : ℝ), bad 0 t B x y z h = 0 → …
  | zero => intro x y z h e; rw [bad] at e; /-> x y z h : ℝ;  e : (if 0 = 0 then 1 else if B < oLow t x y z h then 0 else ∑ c ∈ range 8, bad (0 - 1) t B (x + sg (c / 4) * (h / 2)) (y + sg (c / 2 % 2) * (h / 2)) (z + sg (c % 2) * (h / 2)) (h / 2)) = 0 -/ simp at e
  | succ n ih =>
    --> ih : ∀ (x y z h : ℝ), bad n t B x y z h = 0 → |v.ofLp 0 - x| ≤ h → |v.ofLp 1 - y| ≤ h → |v.ofLp 2 - z| ≤ h → B ≤ ∑ p ∈ range MT, oC t p * g p v
    --> ⊢ ∀ (x y z h : ℝ), bad (n + 1) t B x y z h = 0 → …
    intro x y z h e a b d
    --> x y z h : ℝ;  e : bad (n + 1) t B x y z h = 0;  a : |v.ofLp 0 - x| ≤ h;  b : |v.ofLp 1 - y| ≤ h
    --> d : |v.ofLp 2 - z| ≤ h
    by_cases q : B<oLow t x y z h
    --> q : B < oLow t x y z h
    · exact q.le.trans (olow t a b d)
    --> q : ¬B < oLow t x y z h
    rw [bad] at e; simp [q] at e
    --> e : ∀ i < 8, bad n t B (x + sg (i / 4) * (h / 2)) (y + sg (i / 2 % 2) * (h / 2)) (z + sg (i % 2) * (h / 2)) (h / 2) = 0
    have k {v x : ℝ} (a : |v-x| ≤ h) : ∃ i<2, |v-(x+sg i*(h/2))| ≤ h/2 := by
      rw [abs_le] at a
      --> a : -h ≤ v - x ∧ v - x ≤ h
      rcases le_total x v with l|l
      --> l : x ≤ v
      · exact ⟨0,by simp,by rw [show sg 0 = 1 by simp [sg],abs_le]; /-> ⊢ -(h / 2) ≤ v - (x + 1 * (h / 2)) ∧ v - (x + 1 * (h / 2)) ≤ h / 2 -/ constructor <;> linarith⟩
      --> l : v ≤ x
      · exact ⟨1,by simp,by rw [show sg 1 = -1 by simp [sg],abs_le]; /-> ⊢ -(h / 2) ≤ v - (x + -1 * (h / 2)) ∧ v - (x + -1 * (h / 2)) ≤ h / 2 -/ constructor <;> linarith⟩
    obtain ⟨i,_,a⟩ := k a; obtain ⟨j,_,b⟩ := k b; obtain ⟨l,_,d⟩ := k d
    --> i : ℕ;  left✝² : i < 2;  a : |v.ofLp 0 - (x + sg i * (h / 2))| ≤ h / 2;  j : ℕ;  left✝¹ : j < 2
    --> b : |v.ofLp 1 - (y + sg j * (h / 2))| ≤ h / 2;  l : ℕ;  left✝ : l < 2
    --> d : |v.ofLp 2 - (z + sg l * (h / 2))| ≤ h / 2
    obtain ⟨c,hc,rfl,rfl,rfl⟩ : ∃ c<8, c/4=i ∧ c/2%2=j ∧ c%2=l := ⟨4*i+2*j+l,by omega⟩
    exact ih _ _ _ _ (e c hc) a b d
lemma oct (h : Oc.Facts) (t) (ht : t<2) (v) : oB t ≤ Σ< p MT, oC t p*g p v := by
  by_cases q : ∀ k, |v k| ≤ 4090
  --> q : ∀ (k : Fin 3), |v.ofLp k| ≤ 4090
  · refine obad _ _ _ v _ _ _ _ (h.2.2.1 t ht) ?_ ?_ ?_ <;> simp only [abs_le] at q ⊢ <;> constructor <;> linarith [q 0,q 1,q 2]
  --> q : ¬∀ (k : Fin 3), |v.ofLp k| ≤ 4090
  push Not at q; obtain ⟨k,q⟩ := q
  --> k : Fin 3;  q : 4090 < |v.ofLp k|
  refine (h.2.1 t ht).trans (sum_le_sum fun p hp => le_trans (mul_le_mul_of_nonpos_left (Real.exp_le_exp.2 ?_) (min_le_left _ _)) (mul_le_mul_of_nonneg_right (min_le_right 0 _) (Real.exp_pos _).le))
  --> p : ℕ;  hp : p ∈ range MT  ⊢ -gA p * ‖v - pt (gX p)‖ ^ 2 ≤ -gA p * ↑(4000 ^ 2)
  have a := h.1 p (mem_range.1 hp) k k.2
  --> a : |gX p ↑k| ≤ 90
  have b : |v k-pt (gX p) k| ≤ _ := PiLp.norm_apply_le (v-pt (gX p)) k
  --> b : |v.ofLp k - (pt (gX p)).ofLp k| ≤ ‖v - pt (gX p)‖
  rw [show pt (gX p) k = gX p k by fin_cases k <;> rfl] at b
  --> b : |v.ofLp k - gX p ↑k| ≤ ‖v - pt (gX p)‖
  have : 4000 ≤ ‖v-pt (gX p)‖ := by linarith [abs_sub_abs_le_abs_sub (v k) (gX p k)]
  exact mul_le_mul_of_nonpos_left (by push_cast; nlinarith) (by linarith [Ap p])
end My
end
end

-- Module So
def So.Facts : Prop :=
  (Numerics.«nP» ≤ Numerics.«NN») ∧
  (∀ «a» : ℕ, «a» < Numerics.«nP» → ((0 : ℝ) < (Numerics.«sI» «a»))) ∧
  ((∑ «a» ∈ Finset.range Numerics.«nP», ((1 : ℝ) / (Numerics.«sI» «a»))) ≤ (1 : ℝ)) ∧
  True
section
noncomputable section
namespace My
open QM Numerics Finset MeasureTheory Filter Topology
set_option maxHeartbeats 1000000
def PK {X : Type} (K : X → X → ℝ) := ∀ (ι : Type) (s : Finset ι) (e : ι → X) (c : ι → ℝ), 0 ≤ ∑ i ∈ s, ∑ j ∈ s, c i*c j*K (e i) (e j)
section
variable {X : Type} {K L : X → X → ℝ}
lemma pk (v : X → Fock) : PK fun i j => inner ℝ (v i) (v j) := fun _ s e c => by
  --> ⊢ 0 ≤ ∑ i ∈ s, ∑ j ∈ s, c i * c j * (fun i j => inner ℝ (v i) (v j)) (e i) (e j)
  have := real_inner_self_nonneg (x := ∑ i ∈ s, c i • v (e i))
  --> this : 0 ≤ inner ℝ (∑ i ∈ s, c i • v (e i)) (∑ i ∈ s, c i • v (e i))
  rw [sum_inner] at this; simp only [real_inner_smul_left] at this
  --> this : 0 ≤ ∑ x ∈ s, c x * inner ℝ (v (e x)) (∑ i ∈ s, c i • v (e i))
  simpa only [inner_sum,real_inner_smul_right,mul_sum,mul_assoc] using this
lemma PK.add (a : PK K) (b : PK L) : PK fun i j => K i j+L i j := fun _ s e c => by
  simpa only [mul_add,sum_add_distrib] using add_nonneg (a _ s e c) (b _ s e c)
lemma PK.half (a : PK K) : PK fun i j => K i j/2 := fun _ s e c => by
  --> ⊢ 0 ≤ ∑ i ∈ s, ∑ j ∈ s, c i * c j * (fun i j => K i j / 2) (e i) (e j)
  simpa only [← mul_div_assoc,← sum_div] using div_nonneg (a _ s e c) zero_le_two
lemma PK.eq (a : PK K) (h : ∀ i j, K i j = L i j) : PK L := funext₂ h ▸ a
lemma pk2 (v : Fin 2 → X → Fock) : PK fun i j => inner ℝ (v 0 i) (v 0 j)+inner ℝ (v 1 i) (v 1 j) := (pk _).add (pk _)
lemma PK.two (a : PK K) {ι κ : Type} (s : Finset ι) (t : Finset κ) (e : ι → X) (f : κ → X) (c : ι → ℝ) (d : κ → ℝ) : 0 ≤ (∑ i ∈ s, ∑ j ∈ s, c i*c j*K (e i) (e j))+(∑ i ∈ s, ∑ j ∈ t, c i*d j*(K (e i) (f j)+K (f j) (e i)))+∑ i ∈ t, ∑ j ∈ t, d i*d j*K (f i) (f j) := by
  have := a _ (s.disjSum t) (Sum.elim e f) (Sum.elim c d)
  --> this : 0 ≤ ∑ i ∈ s.disjSum t, ∑ j ∈ s.disjSum t, Sum.elim c d i * Sum.elim c d j * K (Sum.elim e f i) (Sum.elim e f j)
  simp only [sum_disjSum,Sum.elim_inl,Sum.elim_inr,sum_add_distrib,mul_add,mul_comm (d _) (c _)] at this ⊢
  --> this : 0 ≤ ∑ x ∈ s, ∑ x_1 ∈ s, c x * c x_1 * K (e x) (e x_1) + ∑ x ∈ t, ∑ x_1 ∈ s, c x_1 * d x * K (f x) (e x_1) + (∑ x ∈ s, ∑ x_1 ∈ t, c x * d x_1 * K (e x) (f x_1) + ∑ x ∈ t, ∑ x_1 ∈ t, d x * d x_1 * K (f x) (f x_1))
  --> ⊢ 0 ≤ … + (∑ x ∈ s, ∑ x_1 ∈ t, c x * d x_1 * K (e x) (f x_1) + ∑ x ∈ s, ∑ x_1 ∈ t, c x * d x_1 * K (f x_1) (e x)) + …
  rw [sum_comm (s:=t) (t:=s)] at this; /-> this : 0 ≤ … + ∑ y ∈ s, ∑ x ∈ t, c y * d x * K (f x) (e y) + … -/ linarith
end
def dl (p q : ℕ) : ℝ := if p=q then 1 else 0
lemma dlc (p q) : dl p q = dl q p := by simp [dl,eq_comm]
lemma dls (p) : dl p p = 1 := if_pos rfl
def Q6 (t w : ℕ → ℕ → ℕ → ℝ) (K : ℕ → ℕ → ℕ → ℕ → ℕ → ℕ → ℝ) := Σ< y NN, Σ< r nP, Σ< s nP, Σ< z NN, Σ< u nP, Σ< v nP, t y r s*w z u v*K y r s z u v
lemma Ql (t w K) : Q6 (fun y r s => t y s r) w K = Q6 t w fun y r s => K y s r := sc fun _ _ => sum_comm
lemma Qr (t w K) : Q6 t (fun y r s => w y s r) K = Q6 t w fun y r s z u v => K y r s z v u := sc fun _ _ => sc fun _ _ => sc fun _ _ => sc fun _ _ => sum_comm
def I3 := range NN ×ˢ range nP ×ˢ range nP
lemma Qs (t w K) : Q6 t w K = Q6 w t fun y r s z u v => K z u v y r s := by
  have := sum_comm (s:=I3) (t:=I3) (f := fun i j => t i.1 i.2.1 i.2.2*w j.1 j.2.1 j.2.2*K i.1 i.2.1 i.2.2 j.1 j.2.1 j.2.2)
  --> this : ∑ x ∈ I3, ∑ y ∈ I3, t x.1 x.2.1 x.2.2 * w y.1 y.2.1 y.2.2 * K x.1 x.2.1 x.2.2 y.1 y.2.1 y.2.2 = ∑ y ∈ I3, ∑ x ∈ I3, t x.1 x.2.1 x.2.2 * w y.1 y.2.1 y.2.2 * K x.1 x.2.1 x.2.2 y.1 y.2.1 y.2.2
  simpa only [I3,sum_product,Q6,mul_comm (w _ _ _)] using this
macro "q6" : tactic => `(tactic| (simp only [Q6,mul_sum,← sum_add_distrib,← sum_sub_distrib]; refine sc fun _ _ => sc fun _ _ => sc fun _ _ => sc fun _ _ => sc fun _ _ => sc fun _ _ => ?_))
lemma bnd (hp : ∀ a<nP, 0<sI a) (hs : (Σ< a nP, 1/sI a) ≤ 1) {M : ℕ → ℕ → ℕ → ℕ → ℝ} {γ : ℕ → ℕ → ℝ} (h : PK fun i j : ℕ×ℕ => M i.1 i.2 j.1 j.2) (k : ∀ a, PK fun y z => γ y z-M y a z a) (w) : 0 ≤ Q6 w w fun y r s z u v => dl r u*(dl s v*(sI s*γ y z)-M y s z v) := by
  rw [Q6,sum_comm]; refine sum_nonneg fun r hr => ?_
  --> r : ℕ;  hr : r ∈ range nP
  --> ⊢ 0 ≤ ∑ x ∈ range NN, ∑ s ∈ range nP, ∑ z ∈ range NN, ∑ u ∈ range nP, ∑ v ∈ range nP, w x r s * w z u v * (dl r u * (dl s v * (sI s * γ x z) - M x s z v))
  let B a b := Σ< y NN, Σ< z NN, w y r a*w z r b*M y a z b
  have A : (Σ< a nP, Σ< b nP, (B a b+B b a)) ≤ Σ< a nP, Σ< b nP, (sI a*B a a*(1/sI b)+sI b*B b b*(1/sI a)) := by
    refine sum_le_sum fun a ha => sum_le_sum fun b hb => ?_
    --> a : ℕ;  ha : a ∈ range nP;  b : ℕ;  hb : b ∈ range nP
    --> ⊢ B a b + B b a ≤ sI a * B a a * (1 / sI b) + sI b * B b b * (1 / sI a)
    have pa := hp a (mem_range.1 ha); have pb := hp b (mem_range.1 hb)
    --> pa : 0 < sI a;  pb : 0 < sI b
    have : 0 ≤ sI a^2*B a a+sI b^2*B b b-sI a*sI b*(B a b+B b a) := by
      refine (h.two (range NN) (range NN) (·,a) (·,b) (sI a*w · r a) (-sI b*w · r b)).trans_eq ?_
      --> ⊢ ∑ i ∈ range NN, ∑ j ∈ range NN, sI a * w i r a * (sI a * w j r a) * M (i, a).1 (i, a).2 (j, a).1 (j, a).2 + ∑ i ∈ range NN, ∑ j ∈ range NN, sI a * w i r a * (-sI b * w j r b) * (M (i, a).1 (i, a).2 (j, b).1 (j, b).2 + M (j, b).1 (j, b).2 (i, a).1 (i, a).2) + ∑ i ∈ range NN, ∑ j ∈ range NN, -sI b * w i r b * (-sI b * w j r b) * M (i, b).1 (i, b).2 (j, b).1 (j, b).2 = …
      rw [show B b a = _ from sum_comm]
      --> ⊢ … = sI a ^ 2 * B a a + sI b ^ 2 * B b b - sI a * sI b * (B a b + ∑ y ∈ range NN, ∑ x ∈ range NN, w x r b * w y r a * M x b y a)
      simp only [B,mul_sum,← sum_add_distrib,← sum_sub_distrib]; exact sc fun _ _ => sc fun _ _ => by ring
    clear_value B; field_simp; /-> ⊢ (B a b + B b a) * sI a * sI b ≤ sI a ^ 2 * B a a + sI b ^ 2 * B b b -/ linarith
  simp only [sum_add_distrib,← mul_sum,← sum_mul] at A
  --> A : ∑ x ∈ range nP, ∑ x_1 ∈ range nP, B x x_1 + ∑ x ∈ range nP, ∑ x_1 ∈ range nP, B x_1 x ≤ (∑ i ∈ range nP, sI i * B i i) * ∑ i ∈ range nP, 1 / sI i + (∑ i ∈ range nP, sI i * B i i) * ∑ i ∈ range nP, 1 / sI i
  rw [sum_comm (f := fun a b => B b a)] at A
  --> A : … + ∑ y ∈ range nP, ∑ x ∈ range nP, B y x ≤ …
  have P : 0 ≤ Σ< a nP, sI a*B a a := sum_nonneg fun a ha => mul_nonneg (hp a (mem_range.1 ha)).le (h _ _ (·,a) _)
  have C := sum_nonneg fun a ha => mul_nonneg (hp a (mem_range.1 ha)).le (k a _ (range NN) id (w · r a))
  --> C : 0 ≤ ∑ i ∈ range nP, sI i * ∑ i_1 ∈ range NN, ∑ j ∈ range NN, w i_1 r i * w j r i * (fun y z => γ y z - M y i z i) (id i_1) (id j)
  have D : 0 ≤ (Σ< a nP, sI a*B a a)-Σ< a nP, Σ< b nP, B a b := by nlinarith
  refine (add_nonneg C D).trans_eq ?_
  --> ⊢ ∑ i ∈ range nP, sI i * ∑ i_1 ∈ range NN, ∑ j ∈ range NN, w i_1 r i * w j r i * (fun y z => γ y z - M y i z i) (id i_1) (id j) + (∑ a ∈ range nP, sI a * B a a - ∑ a ∈ range nP, ∑ b ∈ range nP, B a b) = …
  conv_rhs => rw [sum_comm]
  --> ⊢ … = ∑ y ∈ range nP, ∑ x ∈ range NN, ∑ z ∈ range NN, ∑ u ∈ range nP, ∑ v ∈ range nP, w x r y * w z u v * (dl r u * (dl y v * (sI y * γ x z) - M x y z v))
  rw [← sum_sub_distrib,← sum_add_distrib]; refine sc fun a ha => ?_
  --> a : ℕ;  ha : a < nP
  --> ⊢ sI a * ∑ i ∈ range NN, ∑ j ∈ range NN, w i r a * w j r a * (fun y z => γ y z - M y a z a) (id i) (id j) + (sI a * B a a - ∑ b ∈ range nP, B a b) = ∑ x ∈ range NN, ∑ z ∈ range NN, ∑ u ∈ range nP, ∑ v ∈ range nP, w x r a * w z u v * (dl r u * (dl a v * (sI a * γ x z) - M x a z v))
  simp only [B,sum_comm (s:=range nP) (t:=range NN),mul_sum,← sum_add_distrib,← sum_sub_distrib]
  --> ⊢ ∑ x ∈ range NN, ∑ x_1 ∈ range NN, (sI a * (w x r a * w x_1 r a * (γ (id x) (id x_1) - M (id x) a (id x_1) a)) + (sI a * (w x r a * w x_1 r a * M x a x_1 a) - ∑ x_2 ∈ range nP, w x r a * w x_1 r x_2 * M x a x_1 x_2)) = …
  refine sc fun y _ => sc fun z _ => ?_
  --> y : ℕ;  x✝¹ : y < NN;  z : ℕ;  x✝ : z < NN
  --> ⊢ sI a * (w y r a * w z r a * (γ (id y) (id z) - M (id y) a (id z) a)) + (sI a * (w y r a * w z r a * M y a z a) - ∑ x ∈ range nP, w y r a * w z r x * M y a z x) = ∑ u ∈ range nP, ∑ v ∈ range nP, w y r a * w z u v * (dl r u * (dl a v * (sI a * γ y z) - M y a z v))
  simp [dl,mem_range.1 hr,ha,mul_sub]; /-> ⊢ sI a * (w y r a * w z r a * γ y z) = w y r a * w z r a * (sI a * γ y z) -/ ring
variable {σ ct : ℕ → ℕ} (m : SpinOrbitals σ ct)
def mo (p : ℕ) (s : Fin 2) : ℕ := 2*p+s
def r2 (p q : ℕ) := ∑ s, m.γ (mo p s) (mo q s)
def r4 (p q r s : ℕ) := ∑ a, ∑ b, m.Γ (mo p a) (mo q b) (mo r a) (mo s b)
def S2 (F : ℕ → ℕ → ℝ) := Σ< x NN, Σ< y NN, F x y*r2 m x y
def S4 (F : ℕ → ℕ → ℕ → ℕ → ℝ) := Σ< x NN, Σ< y NN, Σ< r nP, Σ< s nP, F x y r s*r4 m x y r s
lemma pad1 {a n} (h : a ≤ n) (f : ℕ → ℝ) : (Σ< x n, (if x<a then f x else 0)) = Σ< x a, f x := by
  rw [← sum_filter]; congr 1; ext; simp; omega
lemma pad {a b n} (h : a ≤ n) (k : b ≤ n) (f : ℕ → ℕ → ℝ) : (Σ< x n, Σ< y n, (if x<a ∧ y<b then f x y else 0)) = Σ< x a, Σ< y b, f x y := by
  simp [ite_and,pad1 h,pad1 k]
lemma pad2 {a b} (h : a ≤ NN) (k : b ≤ NN) (F : ℕ → ℕ → ℝ) : S2 m (fun x y => if x<a ∧ y<b then F x y else 0) = Σ< x a, Σ< y b, F x y*r2 m x y := by simp [S2,pad h k]
lemma pad4 {a b} (h : a ≤ NN) (k : b ≤ NN) (F : ℕ → ℕ → ℕ → ℕ → ℝ) : S4 m (fun x y r s => if x<a ∧ y<b then F x y r s else 0) = Σ< x a, Σ< y b, Σ< r nP, Σ< s nP, F x y r s*r4 m x y r s := by simp [S4,pad h k]
@[irreducible] def G' (p q r s) := m.Γ p q r s/8
lemma Gs (p q r s) : m.Γ p q r s = G' m p q r s-G' m q p r s-G' m p q s r+G' m q p s r+G' m r s p q-G' m r s q p-G' m s r p q+G' m s r q p := by
  have a p q r s : m.Γ p q r s = m.Γ r s p q := real_inner_comm _ _
  have b p q r s : m.Γ p q r s = -m.Γ q p r s := by simp only [SpinOrbitals.Γ]; /-> ⊢ inner ℝ ((m.a q) ((m.a p) m.Ψ)) ((m.a s) ((m.a r) m.Ψ)) = -inner ℝ ((m.a p) ((m.a q) m.Ψ)) ((m.a s) ((m.a r) m.Ψ)) -/ rw [m.aa q p,inner_neg_left]
  unfold G'; /-> ⊢ m.Γ p q r s = m.Γ p q r s / 8 - m.Γ q p r s / 8 - m.Γ p q s r / 8 + m.Γ q p s r / 8 + m.Γ r s p q / 8 - m.Γ r s q p / 8 - m.Γ s r p q / 8 + m.Γ s r q p / 8 -/ linarith [a p q r s,a q p r s,a p q s r,a q p s r,b p q r s,b p q s r,b r s p q]
lemma dm (p q s t) : SpinOrbitals.δ (mo p s) (mo q t) = if s=t then dl p q else 0 := by
  unfold SpinOrbitals.δ dl mo; split_ifs <;> first | rfl | omega
lemma gm (p q) : m.γ p q = m.γ q p := real_inner_comm _ _
lemma i1 (p q) : inner ℝ (m.a p m.Ψ) (m.a q m.Ψ) = m.γ p q := rfl
lemma i2 (p q r s) : inner ℝ (m.a q (m.a p m.Ψ)) (m.a s (m.a r m.Ψ)) = m.Γ p q r s := rfl
lemma i3 (p u w) : inner ℝ w (m.c p u) = inner ℝ (m.a p w) u := by rw [real_inner_comm,m.adjoint,real_inner_comm]
macro "fin" : tactic => `(tactic| (simp only [r2,r4,Fin.sum_univ_two,dm,Gs,gm,dlc,dls,if_true,Fin.reduceEq,if_false,zero_ne_one,one_ne_zero] <;> ring))
def KS (q p s r : ℕ) : ℝ := 1*dl p r*r2 m s q+1*r4 m s p r q
def KT (q p s r : ℕ) : ℝ := (3/2)*dl p r*r2 m s q+(-1)*r4 m s p q r+(-1/2)*r4 m s p r q
def Ev (a b : Fin 2) (i : ℕ×ℕ) := m.c (mo i.2 a) (m.a (mo i.1 b) m.Ψ)
macro "gfin" : tactic => `(tactic| (simp only [KS,KT,Ev,inner_add_left,inner_add_right,inner_sub_left,inner_sub_right,SpinOrbitals.G,i2]; fin))
lemma pS : PK fun i j : ℕ×ℕ => KS m i.1 i.2 j.1 j.2 := (pk fun i => Ev m 0 0 i+Ev m 1 1 i).eq fun i j => by gfin
lemma pT : PK fun i j : ℕ×ℕ => KT m i.1 i.2 j.1 j.2 := (((pk fun i => Ev m 0 0 i-Ev m 1 1 i).half.add (pk (Ev m 0 1))).add (pk (Ev m 1 0))).eq fun i j => by gfin
lemma uS (a) : PK fun y z => 2*r2 m z y-KS m y a z a := by
  have p := pk2 fun s y => m.a (mo a s) (m.a (mo y s) m.Ψ)
  --> p : PK fun i j => inner ℝ ((m.a (mo a 0)) ((m.a (mo i 0)) m.Ψ)) ((m.a (mo a 0)) ((m.a (mo j 0)) m.Ψ)) + inner ℝ ((m.a (mo a 1)) ((m.a (mo i 1)) m.Ψ)) ((m.a (mo a 1)) ((m.a (mo j 1)) m.Ψ))
  exact ((pk fun y => Ev m 0 0 (y,a)-Ev m 1 1 (y,a)).add (p.add p)).eq fun i j => by gfin
lemma uT (a) : PK fun y z => 2*r2 m z y-KT m y a z a := by
  have p t := pk2 fun s y => m.a (mo a t) (m.a (mo y s) m.Ψ)
  --> p : ∀ (t : Fin 2), PK fun i j => inner ℝ ((m.a (mo a t)) ((m.a (mo i 0)) m.Ψ)) ((m.a (mo a t)) ((m.a (mo j 0)) m.Ψ)) + inner ℝ ((m.a (mo a t)) ((m.a (mo i 1)) m.Ψ)) ((m.a (mo a t)) ((m.a (mo j 1)) m.Ψ))
  exact ((pk fun y => Ev m 0 0 (y,a)+Ev m 1 1 (y,a)).half.add ((p 0).add (p 1))).eq fun i j => by gfin
def Kq (y r s z u v : ℕ) : ℝ := 2*dl r u*dl s v*r2 m z y+(-1)*dl s u*dl r v*r2 m z y+2*dl r u*r4 m z s v y+(-1)*dl s v*r4 m z r y u+(-1)*dl s u*r4 m z r v y+(-1)*dl r v*r4 m z s u y
lemma gc (l) : 0 ≤ (Σ< q nP, Σ< p nP, Σ< s nP, Σ< r nP, sS l p q*sS l r s*KS m q p s r)+(Σ< q nP, Σ< p nP, s0 l*sS l p q*((-2)*r2 m p q))+s0 l*s0 l*1+Σ< q nP, Σ< p nP, Σ< s nP, Σ< r nP, s3 l p q*s3 l r s*KT m q p s r := by
  have a := pT m _ (range nP ×ˢ range nP) id fun i => s3 l i.2 i.1
  --> a : 0 ≤ ∑ i ∈ range nP ×ˢ range nP, ∑ j ∈ range nP ×ˢ range nP, s3 l i.2 i.1 * s3 l j.2 j.1 * (fun i j => KT m i.1 i.2 j.1 j.2) (id i) (id j)
  let v i := Ev m 0 0 i+Ev m 1 1 i
  have b := (pk id).two {()} (range nP ×ˢ range nP) (fun _ => -m.Ψ) v (fun _ => s0 l) fun i => sS l i.2 i.1
  --> b : 0 ≤ ∑ i ∈ {()}, ∑ j ∈ {()}, s0 l * s0 l * inner ℝ (id (-m.Ψ)) (id (-m.Ψ)) + ∑ i ∈ {()}, ∑ j ∈ range nP ×ˢ range nP, s0 l * sS l j.2 j.1 * (inner ℝ (id (-m.Ψ)) (id (v j)) + inner ℝ (id (v j)) (id (-m.Ψ))) + ∑ i ∈ range nP ×ˢ range nP, ∑ j ∈ range nP ×ˢ range nP, sS l i.2 i.1 * sS l j.2 j.1 * inner ℝ (id (v i)) (id (v j))
  have e i j : inner ℝ (v i) (v j) = KS m i.1 i.2 j.1 j.2 := by unfold v; /-> ⊢ inner ℝ (Ev m 0 0 i + Ev m 1 1 i) (Ev m 0 0 j + Ev m 1 1 j) = KS m i.1 i.2 j.1 j.2 -/ gfin
  have f i : inner ℝ (-m.Ψ) (v i)+inner ℝ (v i) (-m.Ψ) = (-2)*r2 m i.2 i.1 := by
    simp only [v,Ev,inner_neg_left,inner_neg_right,inner_add_left,inner_add_right]; simp only [i3,m.adjoint,i1]; /-> ⊢ -m.γ (mo i.2 0) (mo i.1 0) + -m.γ (mo i.2 1) (mo i.1 1) + -(m.γ (mo i.1 0) (mo i.2 0) + m.γ (mo i.1 1) (mo i.2 1)) = -2 * r2 m i.2 i.1 -/ fin
  simp only [id,e,f,sum_singleton,sum_product,inner_neg_neg,m.normal] at a b; /-> a : 0 ≤ ∑ x ∈ range nP, ∑ x_1 ∈ range nP, ∑ x_2 ∈ range nP, ∑ x_3 ∈ range nP, s3 l x_1 x * s3 l x_3 x_2 * KT m x x_1 x_2 x_3;  b : 0 ≤ s0 l * s0 l * 1 + ∑ x ∈ range nP, ∑ x_1 ∈ range nP, s0 l * sS l x_1 x * (-2 * r2 m x_1 x) + ∑ x ∈ range nP, ∑ x_1 ∈ range nP, ∑ x_2 ∈ range nP, ∑ x_3 ∈ range nP, sS l x_1 x * sS l x_3 x_2 * KS m x x_1 x_2 x_3 -/ linarith
lemma qq (hp : ∀ a<nP, 0<sI a) (hs : (Σ< a nP, 1/sI a) ≤ 1) (k) : Q6 (sQ k) (sQ k) (Kq m) ≤ Q6 (sE k) (sQ k) fun y r s z u v => 1*dl r u*dl s v*r2 m z y := by
  have a := bnd hp hs (pS m) (uS m) fun y r s => sQ k y r s-sQ k y s r/2
  --> a : 0 ≤ Q6 (fun y r s => sQ k y r s - sQ k y s r / 2) (fun y r s => sQ k y r s - sQ k y s r / 2) fun y r s z u v => dl r u * (dl s v * (sI s * (2 * r2 m z y)) - KS m y s z v)
  have b := bnd hp hs (pT m) (uT m) fun y r s => sQ k y s r
  --> b : 0 ≤ Q6 (fun y r s => sQ k y s r) (fun y r s => sQ k y s r) fun y r s z u v => dl r u * (dl s v * (sI s * (2 * r2 m z y)) - KT m y s z v)
  have e (t K) : Q6 (fun y r s => t y r s-t y s r/2) (fun y r s => t y r s-t y s r/2) K = Q6 t t K-(1/2)*Q6 (fun y r s => t y s r) t K-(1/2)*Q6 t (fun y r s => t y s r) K+(1/4)*Q6 (fun y r s => t y s r) (fun y r s => t y s r) K := by q6; ring
  have f K : Q6 (sE k) (sQ k) K = Q6 (sQ k) (sQ k) (fun y r s z u v => (4*sI s+3*sI r-2)*K y r s z u v)+Q6 (fun y r s => sQ k y s r) (sQ k) (fun y r s z u v => (1-2*sI s-2*sI r)*K y r s z u v) := by q6; unfold sE; ring
  rw [e (sQ k),Ql (sQ k),Ql (sQ k),Qr _ (sQ k),Qr _ (sQ k)] at a
  --> a : 0 ≤ (((Q6 (sQ k) (sQ k) …) - 1 / 2 * Q6 (sQ k) (sQ k) fun y r s z u v => dl s u * (dl r v * (sI r * (2 * r2 m z y)) - KS m y r z v)) - 1 / 2 * Q6 (sQ k) (sQ k) fun y r s z u v => dl r v * (dl s u * (sI s * (2 * r2 m z y)) - KS m y s z u)) + 1 / 4 * Q6 (sQ k) (sQ k) fun y r s z u v => dl s v * (dl r u * (sI r * (2 * r2 m z y)) - KS m y r z u)
  rw [Ql (sQ k),Qr _ (sQ k)] at b
  --> b : 0 ≤ Q6 (sQ k) (sQ k) fun y r s z u v => dl s v * (dl r u * (sI r * (2 * r2 m z y)) - KT m y r z u)
  rw [f,Ql (sQ k),← sub_nonneg]
  --> ⊢ 0 ≤ ((Q6 (sQ k) (sQ k) fun y r s z u v => (4 * sI s + 3 * sI r - 2) * (1 * dl r u * dl s v * r2 m z y)) + Q6 (sQ k) (sQ k) fun y r s z u v => (1 - 2 * sI r - 2 * sI s) * (1 * dl s u * dl r v * r2 m z y)) - Q6 (sQ k) (sQ k) (Kq m)
  refine (add_nonneg (add_nonneg a a) b).trans_eq ?_
  q6; simp only [KS,KT,Kq]; /-> x✝¹⁰ : x✝¹¹ < NN;  x✝⁸ : x✝⁹ < nP;  x✝⁶ : x✝⁷ < nP;  x✝⁴ : x✝⁵ < NN;  x✝² : x✝³ < nP;  x✝ : x✝¹ < nP  ⊢ (long) -/ ring
lemma t2 (hn : nP ≤ NN) (hp : ∀ a<nP, 0<sI a) (hs : (Σ< a nP, 1/sI a) ≤ 1) (k) : 0 ≤ (Σ< x NN, Σ< z NN, sL k x*sL k z*(1*r2 m x z))+(Σ< x NN, Σ< y NN, Σ< r nP, Σ< s nP, sL k x*sT k y r s*(2*r4 m x y r s))+(Σ< p nP, Σ< q nP, sM k p*sM k q*(2*dl p q+(-1)*r2 m p q))+(Σ< p nP, Σ< y NN, Σ< r nP, Σ< s nP, sM k p*sT k y r s*(4*dl p r*r2 m y s+(-2)*dl p s*r2 m y r+(-2)*r4 m p y r s))+Q6 (sT k) (sT k) (fun y r s z u v => 1*dl y z*r4 m r s u v)+(Σ< y nP, Σ< r nP, Σ< s nP, Σ< z NN, Σ< u nP, Σ< v nP, sT k y r s*sF k z u v*Kq m y r s z u v)+Q6 (sE k) (sQ k) fun y r s z u v => 1*dl r u*dl s v*r2 m z y := by
  let e x a := m.a (mo x a) m.Ψ
  let e' x a := m.c (mo x a) m.Ψ
  let f (i : ℕ×ℕ×ℕ) a := ∑ b, m.c (mo i.1 b) (m.a (mo i.2.2 b) (m.a (mo i.2.1 a) m.Ψ))
  let f' (i : ℕ×ℕ×ℕ) a := ∑ b, m.c (mo i.2.1 a) (m.c (mo i.2.2 b) (m.a (mo i.1 b) m.Ψ))
  let K (u v : Fin 2 → Fock) := inner ℝ (u 0) (v 0)+inner ℝ (u 1) (v 1)
  have P : PK K := pk2 fun s (u : Fin 2 → Fock) => u s
  have Kc u v : K u v = K v u := by simp only [K,real_inner_comm]
  have a := P.two (range NN) I3 e f (sL k) fun i => sT k i.1 i.2.1 i.2.2
  --> a : 0 ≤ ∑ i ∈ range NN, ∑ j ∈ range NN, sL k i * sL k j * K (e i) (e j) + ∑ i ∈ range NN, ∑ j ∈ I3, sL k i * sT k j.1 j.2.1 j.2.2 * (K (e i) (f j) + K (f j) (e i)) + ∑ i ∈ I3, ∑ j ∈ I3, sT k i.1 i.2.1 i.2.2 * sT k j.1 j.2.1 j.2.2 * K (f i) (f j)
  have b := P.two (range nP) I3 e' f' (sM k) fun i => sT k i.1 i.2.1 i.2.2
  --> b : 0 ≤ ∑ i ∈ range nP, ∑ j ∈ range nP, sM k i * sM k j * K (e' i) (e' j) + ∑ i ∈ range nP, ∑ j ∈ I3, sM k i * sT k j.1 j.2.1 j.2.2 * (K (e' i) (f' j) + K (f' j) (e' i)) + ∑ i ∈ I3, ∑ j ∈ I3, sT k i.1 i.2.1 i.2.2 * sT k j.1 j.2.1 j.2.2 * K (f' i) (f' j)
  have h1 x z : K (e x) (e z) = 1*r2 m x z := by simp only [K,e,i1]; /-> ⊢ m.γ (mo x 0) (mo z 0) + m.γ (mo x 1) (mo z 1) = 1 * r2 m x z -/ fin
  have h2 x y r s : K (e x) (f (y,r,s))+K (f (y,r,s)) (e x) = 2*r4 m x y r s := by
    simp only [K,e,f,inner_sum,sum_inner,i3,m.adjoint,i2]; /-> ⊢ ∑ i, m.Γ (mo x 0) (mo y i) (mo r 0) (mo s i) + ∑ i, m.Γ (mo x 1) (mo y i) (mo r 1) (mo s i) + (∑ i, m.Γ (mo r 0) (mo s i) (mo x 0) (mo y i) + ∑ i, m.Γ (mo r 1) (mo s i) (mo x 1) (mo y i)) = 2 * r4 m x y r s -/ fin
  have h3 p q : K (e' p) (e' q) = 2*dl p q+(-1)*r2 m p q := by simp only [K,e',m.inner_c,i1,m.normal]; /-> ⊢ SpinOrbitals.δ (mo p 0) (mo q 0) * 1 - m.γ (mo q 0) (mo p 0) + (SpinOrbitals.δ (mo p 1) (mo q 1) * 1 - m.γ (mo q 1) (mo p 1)) = 2 * dl p q + -1 * r2 m p q -/ fin
  have h4 p y r s : K (e' p) (f' (y,r,s))+K (f' (y,r,s)) (e' p) = 4*dl p r*r2 m y s+(-2)*dl p s*r2 m y r+(-2)*r4 m p y r s := by
    rw [Kc (f' _)]; simp only [K,e',f',inner_sum,m.inner_c]
    simp only [m.ac,inner_sub_right,real_inner_smul_right,i3,i1,i2]; fin
  have h5 y r s z u v : K (f (y,r,s)) (f (z,u,v)) = 1*dl y z*r4 m r s u v+Kq m y r s z u v-K (f' (y,r,s)) (f' (z,u,v)) := by
    simp only [K,f,f',Kq,inner_sum,sum_inner,fun p q r s t u => eq_sub_of_add_eq (m.T2 p q r s t u)]; fin
  clear_value K
  have h6 : Q6 (sT k) (sT k) (fun y r s z u v => K (f (y,r,s)) (f (z,u,v)))+Q6 (sT k) (sT k) (fun y r s z u v => K (f' (y,r,s)) (f' (z,u,v))) = Q6 (sT k) (sT k) (fun y r s z u v => 1*dl y z*r4 m r s u v)+Q6 (fun y r s => if y<nP then sT k y r s else 0) (sF k) (Kq m)+Q6 (sQ k) (sQ k) (Kq m)+Q6 (sQ k) (sT k) (Kq m)-Q6 (sT k) (sQ k) (Kq m) := by
    q6; simp only [h5,sF,sQ]; split_ifs <;> ring
  have h7 : Q6 (sQ k) (sT k) (Kq m) = Q6 (sT k) (sQ k) (Kq m) := by
    rw [Qs]; congr 1; ext y r s z u v; unfold Kq; /-> y r s z u v : ℕ  ⊢ 2 * dl u r * dl v s * r2 m y z + -1 * dl v r * dl u s * r2 m y z + 2 * dl u r * r4 m y v s z + -1 * dl v s * r4 m y u z r + -1 * dl v r * r4 m y u s z + -1 * dl u s * r4 m y v r z = 2 * dl r u * dl s v * r2 m z y + -1 * dl s u * dl r v * r2 m z y + 2 * dl r u * r4 m z s v y + -1 * dl s v * r4 m z r y u + -1 * dl s u * r4 m z r v y + -1 * dl r v * r4 m z s u y -/ fin
  rw [h7] at h6
  --> h6 : … = … + Q6 (sT k) (sQ k) (Kq m) - Q6 (sT k) (sQ k) (Kq m)
  have c := qq m hp hs k
  --> c : Q6 (sQ k) (sQ k) (Kq m) ≤ Q6 (sE k) (sQ k) fun y r s z u v => 1 * dl r u * dl s v * r2 m z y
  simp only [I3,sum_product,h1,h2,h3,h4] at a b
  --> a : 0 ≤ ∑ x ∈ range NN, ∑ x_1 ∈ range NN, sL k x * sL k x_1 * (1 * r2 m x x_1) + ∑ i ∈ range NN, ∑ x ∈ range NN, ∑ x_1 ∈ range nP, ∑ x_2 ∈ range nP, sL k i * sT k x x_1 x_2 * (2 * r4 m i x x_1 x_2) + ∑ x ∈ range NN, ∑ x_1 ∈ range nP, ∑ x_2 ∈ range nP, ∑ x_3 ∈ range NN, ∑ x_4 ∈ range nP, ∑ x_5 ∈ range nP, sT k x x_1 x_2 * sT k x_3 x_4 x_5 * K (f (x, x_1, x_2)) (f (x_3, x_4, x_5))
  simp only [Q6,ite_mul,zero_mul,sum_ite_irrel,sum_const_zero,pad1 hn] at h6 c ⊢
  --> c : ∑ y ∈ range NN, ∑ r ∈ range nP, ∑ s ∈ range nP, ∑ z ∈ range NN, ∑ u ∈ range nP, ∑ v ∈ range nP, sQ k y r s * sQ k z u v * Kq m y r s z u v ≤ ∑ x ∈ range NN, ∑ x_1 ∈ range nP, ∑ x_2 ∈ range nP, ∑ x_3 ∈ range NN, ∑ x_4 ∈ range nP, ∑ x_5 ∈ range nP, sE k x x_1 x_2 * sQ k x_3 x_4 x_5 * (1 * dl x_1 x_4 * dl x_2 x_5 * r2 m x_3 x)
  --> ⊢ 0 ≤ … + ∑ x ∈ range NN, ∑ x_1 ∈ range nP, ∑ x_2 ∈ range nP, ∑ x_3 ∈ range NN, ∑ x_4 ∈ range nP, ∑ x_5 ∈ range nP, sT k x x_1 x_2 * sT k x_3 x_4 x_5 * (1 * dl x x_3 * r4 m x_1 x_2 x_4 x_5) + … + ∑ x ∈ range NN, ∑ x_1 ∈ range nP, ∑ x_2 ∈ range nP, ∑ x_3 ∈ range NN, ∑ x_4 ∈ range nP, ∑ x_5 ∈ range nP, sE k x x_1 x_2 * sQ k x_3 x_4 x_5 * (1 * dl x_1 x_4 * dl x_2 x_5 * r2 m x_3 x)
  linarith
lemma qc (Z : ℕ → ℕ → ℕ → ℕ → ℝ) (h : psd (nP*nP) fun i j => Z (i/nP) (i%nP) (j/nP) (j%nP)) : 0 ≤ (Σ< p nP, Σ< q nP, Σ< r nP, Σ< s nP, Z p q r s*r4 m p q r s)+Σ< p nP, Σ< q nP, Σ< r nP, Σ< s nP, Z p q r s*(4*dl p r*dl q s+(-2)*dl p s*dl q r+(-2)*dl p r*r2 m s q+(-2)*dl q s*r2 m r p+1*dl p s*r2 m r q+1*dl q r*r2 m s p) := by
  let K p q r s := ∑ a, ∑ b, inner ℝ (m.c (mo p a) (m.c (mo q b) m.Ψ)) (m.c (mo r a) (m.c (mo s b) m.Ψ))
  have p a := pk2 fun b (i : ℕ) => m.c (mo (i/nP) a) (m.c (mo (i%nP) b) m.Ψ)
  --> p : ∀ (a : Fin 2), PK fun i j => inner ℝ ((m.c (mo (i / nP) a)) ((m.c (mo (i % nP) 0)) m.Ψ)) ((m.c (mo (j / nP) a)) ((m.c (mo (j % nP) 0)) m.Ψ)) + inner ℝ ((m.c (mo (i / nP) a)) ((m.c (mo (i % nP) 1)) m.Ψ)) ((m.c (mo (j / nP) a)) ((m.c (mo (j % nP) 1)) m.Ψ))
  have a := psd_trace h (B := fun i j => K (i/nP) (i%nP) (j/nP) (j%nP)) (fun x => (((p 0).add (p 1)) _ (range (nP*nP)) id x).trans_eq (sc fun _ _ => sc fun _ _ => by simp only [K,id,Fin.sum_univ_two]; ring)) (fun _ _ _ _ => by simp only [K,real_inner_comm])
  --> a : 0 ≤ ∑ i ∈ range (nP * nP), ∑ j ∈ range (nP * nP), Z (i / nP) (i % nP) (j / nP) (j % nP) * K (i / nP) (i % nP) (j / nP) (j % nP)
  rw [sum_range_div_mod nP nP fun p q => Σ< j (nP*nP), Z p q (j/nP) (j%nP)*K p q (j/nP) (j%nP)] at a
  --> a : 0 ≤ ∑ i ∈ range nP, ∑ j ∈ range nP, ∑ j_1 ∈ range (nP * nP), Z i j (j_1 / nP) (j_1 % nP) * K i j (j_1 / nP) (j_1 % nP)
  refine a.trans_eq ?_
  --> ⊢ ∑ i ∈ range nP, ∑ j ∈ range nP, ∑ j_1 ∈ range (nP * nP), Z i j (j_1 / nP) (j_1 % nP) * K i j (j_1 / nP) (j_1 % nP) = …
  simp only [← sum_add_distrib]; refine sc fun p _ => sc fun q _ => ?_
  --> p : ℕ;  x✝¹ : p < nP;  q : ℕ;  x✝ : q < nP
  --> ⊢ ∑ j ∈ range (nP * nP), Z p q (j / nP) (j % nP) * K p q (j / nP) (j % nP) = ∑ x ∈ range nP, ∑ x_1 ∈ range nP, (Z p q x x_1 * r4 m p q x x_1 + Z p q x x_1 * (4 * dl p x * dl q x_1 + -2 * dl p x_1 * dl q x + -2 * dl p x * r2 m x_1 q + -2 * dl q x_1 * r2 m x p + 1 * dl p x_1 * r2 m x q + 1 * dl q x * r2 m x_1 p))
  rw [sum_range_div_mod nP nP fun r s => Z p q r s*K p q r s]; refine sc fun r _ => sc fun s _ => ?_
  --> r : ℕ;  x✝¹ : r < nP;  s : ℕ;  x✝ : s < nP
  --> ⊢ Z p q r s * K p q r s = Z p q r s * r4 m p q r s + Z p q r s * (4 * dl p r * dl q s + -2 * dl p s * dl q r + -2 * dl p r * r2 m s q + -2 * dl q s * r2 m r p + 1 * dl p s * r2 m r q + 1 * dl q r * r2 m s p)
  simp only [K,m.Q]; fin
end My
end
end

-- Module Mo
def Mo.Facts : Prop :=
  (∀ «i» : ℕ, «i» < Numerics.«NN» → ((0 : ℝ) < (Numerics.«mW» «i» «i»))) ∧
  (∀ «i» : ℕ, «i» < Numerics.«Nb» → ((Numerics.«ca» (Numerics.«cl» «i»)) = (Numerics.«gA» (Numerics.«MT» + «i»)))) ∧
  (Numerics.«NN» ≤ Numerics.«Nb») ∧
  True
section
noncomputable section
namespace My
open QM Numerics Finset MeasureTheory Filter Topology
set_option maxHeartbeats 1000000
def Lin (n : ℕ) (c : ℕ → ℝ) (f : ℕ → Space → ℝ) (x : Space) : ℝ := Σ< i n, c i*f i x
lemma LinT (n c) {f : ℕ → Space → ℝ} (h : ∀ i, Trial (f i)) : Trial (Lin n c f) := .sum _ fun p _ => (h p).const_mul _
def bs (i : ℕ) (x : Space) := g (MT+i) x
@[fun_prop] lemma bT (i) : Trial (bs i) := gT _
def ph (p : ℕ) (x : Space) := Lin NN (mU p) bs x
@[fun_prop] lemma phT (i) : Trial (ph i) := LinT _ _ bT
lemma phO (h : Mo.Facts) : Orbitals NN ph :=
  orbitals_of_gramSchmidt (M:=NN) (U:=mU) (fun i _ => bT i) (fun p q => gS (MT+p) (MT+q)) mC mW (fun _ _ _ _ => iS _ _) (fun _ _ _ _ => by rw [mW]; rfl) (fun _ _ => by rw [mU]) h.1
def II (f h : Space → ℝ) := ∫ x, f x*h x
lemma Ic (f h) : II f h = II h f := by simp only [II,mul_comm]
lemma il {n c v} {f : ℕ → Space → ℝ} (h : ∀ i, Trial (f i)) (k : Trial v) : II (Lin n c f) v = Σ< i n, c i*II (f i) v := by
  simp only [II,Lin,sum_mul,mul_assoc,← integral_const_mul]; /-> ⊢ ∫ (x : Space), ∑ x_1 ∈ range n, c x_1 * (f x_1 x * v x) = ∑ i ∈ range n, ∫ (a : Space), c i * (f i a * v a) -/ exact integral_finsetSum _ (by intros; /-> a✝ : i✝ ∈ range n  ⊢ Integrable (fun x => c i✝ * (f i✝ x * v x)) volume -/ fun_prop)
lemma iL' {n c v} {A : ℕ → ℝ} {f : ℕ → Space → ℝ} (h : ∀ i, Trial (f i)) (k : Trial v) (e : ∀ i<n, II (f i) v = A i) : II (Lin n c f) v = Σ< i n, c i*A i := (il h k).trans (sc fun i hi => by rw [e i hi])
lemma iR' {n c v} {A : ℕ → ℝ} {f : ℕ → Space → ℝ} (h : ∀ i, Trial (f i)) (k : Trial v) (e : ∀ i<n, II v (f i) = A i) : II v (Lin n c f) = Σ< i n, c i*A i := (Ic _ _).trans (iL' h k fun i hi => (Ic _ _).trans (e i hi))
end My
end
end

-- Module Co
section
noncomputable section
namespace My
open QM Numerics Finset MeasureTheory Filter Topology
set_option maxHeartbeats 1000000
lemma fund {u : Space → ℝ} (hu : Test u) (c : Space) : ∫ x, lap u x/‖x-c‖ = -(4*Real.pi)*u c := by
  have hl : Test (lap u) := by unfold lap; /-> ⊢ Test fun x => ∑ k, pd (unit k) (pd (unit k) u) x -/ fun_prop
  have cu := hu.smooth.continuous
  --> cu : Continuous u
  have cl := hl.smooth.continuous
  --> cl : Continuous (lap u)
  have sp : 0 < √Real.pi := by positivity
  let E (t : ℝ) (x : Space) := Real.exp (-t^2*‖x-c‖^2)
  have i0 x : ∫ t in Set.Ioi 0, E t x = √Real.pi/2*(1/‖x-c‖) := by
    rw [coulomb_eq_integral (norm_nonneg _)]; simp only [E]; field_simp; /-> ⊢ ∫ (t : ℝ) in Set.Ioi 0, Real.exp (-(t ^ 2 * ‖x - c‖ ^ 2)) = ∫ (t : ℝ) in Set.Ioi 0, Real.exp (-(‖x - c‖ ^ 2 * t ^ 2)) -/ simp only [mul_comm]
  have I : Integrable (Function.uncurry fun t x => E t x*lap u x) ((volume.restrict (Set.Ioi 0)).prod volume) := by
    rw [integrable_prod_iff' (Continuous.aestronglyMeasurable (by unfold Function.uncurry E; /-> ⊢ Continuous fun a => (fun t x => Real.exp (-t ^ 2 * ‖x - c‖ ^ 2) * lap u x) a.1 a.2 -/ fun_prop))]
    --> ⊢ (∀ᵐ (y : Space), Integrable (fun x => Function.uncurry (fun t x => E t x * lap u x) (x, y)) (volume.restrict (Set.Ioi 0))) ∧ Integrable (fun y => ∫ (x : ℝ) in Set.Ioi 0, ‖Function.uncurry (fun t x => E t x * lap u x) (x, y)‖) volume
    constructor
    --> ⊢ ∀ᵐ (y : Space), …
    · filter_upwards [volume.ae_ne c] with x hx
      --> x : Space;  hx : x ≠ c
      --> ⊢ Integrable (fun x_1 => Function.uncurry (fun t x => E t x * lap u x) (x_1, x)) (volume.restrict (Set.Ioi 0))
      have := (integrable_exp_neg_mul_sq (pow_pos (norm_pos_iff.2 (sub_ne_zero.2 hx)) 2)).mul_const (lap u x)
      --> this : Integrable (fun x_1 => Real.exp (-‖x - c‖ ^ 2 * x_1 ^ 2) * lap u x) volume
      exact Integrable.restrict (by simpa [E,mul_comm] using this)
    --> ⊢ Integrable (fun y => ∫ (x : ℝ) in Set.Ioi 0, ‖Function.uncurry (fun t x => E t x * lap u x) (x, y)‖) volume
    · have p t x : ‖E t x‖ = E t x := abs_of_pos (Real.exp_pos _)
      simp only [Function.uncurry, norm_mul, p, integral_mul_const, i0]
      --> ⊢ Integrable (fun y => √Real.pi / 2 * (1 / ‖y - c‖) * ‖lap u y‖) volume
      simp only [Real.norm_eq_abs]; /-> ⊢ Integrable (fun y => √Real.pi / 2 * (1 / ‖y - c‖) * |lap u y|) volume -/ fun_prop
  have A := intervalIntegral_tendsto_integral_Ioi 0 I.integral_prod_left tendsto_id
  --> A : Tendsto (fun i => ∫ (x : ℝ) in 0..id i, ∫ (y : Space), Function.uncurry (fun t x => E t x * lap u x) (x, y)) atTop (𝓝 (∫ (x : ℝ) in Set.Ioi 0, ∫ (y : Space), Function.uncurry (fun t x => E t x * lap u x) (x, y) ∂volume))
  simp only [Function.uncurry, id] at A
  --> A : Tendsto (fun i => ∫ (x : ℝ) in 0..i, ∫ (y : Space), E x y * lap u y) atTop (𝓝 (∫ (x : ℝ) in Set.Ioi 0, ∫ (y : Space), E x y * lap u y ∂volume))
  rw [integral_integral_swap I] at A
  --> A : Tendsto … atTop (𝓝 (∫ (y : Space), ∫ (x : ℝ) in Set.Ioi 0, E x y * lap u y))
  simp only [integral_mul_const, i0] at A
  --> A : Tendsto … atTop (𝓝 (∫ (y : Space), √Real.pi / 2 * (1 / ‖y - c‖) * lap u y))
  have B t : ∫ x, E t x*lap u x = ∫ x, (4*t^4*‖x-c‖^2-6*t^2)*E t x*u x := by
    have s : ContDiff ℝ (⊤:ℕ∞) (E t) := (contDiff_const.mul ((contDiff_id.sub contDiff_const).norm_sq ℝ)).exp
    have d {f : Space → ℝ} (h : ContDiff ℝ (⊤:ℕ∞) f) v : ContDiff ℝ (⊤:ℕ∞) (pd v f) := (h.fderiv_right (by simp)).clm_apply contDiff_const
    have e x : (4*t^4*‖x-c‖^2-6*t^2)*E t x = lap (E t) x := by
      rw [show E t = gto (t^2) c 0 by ext; simp [E,gto], lap_gto]
      --> ⊢ … * gto (t ^ 2) c 0 x = (fun x => ∑ k, (↑(0 k) * (↑(0 k) - 1) * gto (t ^ 2) c (Function.update 0 k (0 k - 2)) x - 2 * t ^ 2 * (2 * ↑(0 k) + 1) * gto (t ^ 2) c 0 x + 4 * (t ^ 2) ^ 2 * gto (t ^ 2) c (Function.update 0 k (0 k + 2)) x)) x
      simp [gto,Fin.sum_univ_three,Fin.prod_univ_three,EuclideanSpace.norm_sq_eq]; ring
    simp only [e,lap,mul_sum,sum_mul]
    --> ⊢ ∫ (x : Space), ∑ i, E t x * pd (unit i) (pd (unit i) u) x = ∫ (x : Space), ∑ i, pd (unit i) (pd (unit i) (E t)) x * u x
    rw [integral_finsetSum, integral_finsetSum]
    --> ⊢ ∑ i, ∫ (a : Space), E t a * pd (unit i) (pd (unit i) u) a = ∑ i, ∫ (a : Space), pd (unit i) (pd (unit i) (E t)) a * u a
    · refine sum_congr rfl fun k _ => ?_
      --> k : Fin 3;  x✝ : k ∈ univ
      --> ⊢ ∫ (a : Space), E t a * pd (unit k) (pd (unit k) u) a = ∫ (a : Space), pd (unit k) (pd (unit k) (E t)) a * u a
      rw [Test.by_parts (by fun_prop) (s.of_le (by simp)), hu.by_parts ((d s _).of_le (by simp)), neg_neg]
    --> ⊢ ∀ i ∈ univ, Integrable (fun x => pd (unit i) (pd (unit i) (E t)) x * u x) volume
    · exact fun k _ => hu.integrable_mul (d (d s _) _).continuous
    --> ⊢ ∀ i ∈ univ, Integrable (fun x => E t x * pd (unit i) (pd (unit i) u) x) volume
    · exact fun k _ => Test.integrable_mul (by fun_prop) s.continuous
  have C T (hT : 0<T) : ∫ t in (0:ℝ)..T, ∫ x, E t x*lap u x = -2*∫ x : Space, Real.exp (-1*‖x‖^2)*u (T⁻¹ • x+c) := by
    simp only [B]
    --> ⊢ ∫ (t : ℝ) in 0..T, ∫ (x : Space), (4 * t ^ 4 * ‖x - c‖ ^ 2 - 6 * t ^ 2) * E t x * u x = …
    rw [intervalIntegral.integral_of_le hT.le, integral_integral_swap]
    --> ⊢ ∫ (y : Space), ∫ (x : ℝ) in Set.Ioc 0 T, (4 * x ^ 4 * ‖y - c‖ ^ 2 - 6 * x ^ 2) * E x y * u y ∂volume = …
    · have e x : ∫ t in (0:ℝ)..T, (4*t^4*‖x-c‖^2-6*t^2)*E t x = -2*(T^3*E T x) := by
        rw [intervalIntegral.integral_eq_sub_of_hasDerivAt (f := fun t => -2*(t^3*E t x))]
        --> ⊢ -2 * (T ^ 3 * E T x) - -2 * (0 ^ 3 * E 0 x) = -2 * (T ^ 3 * E T x)
        · simp
        --> ⊢ ∀ x_1 ∈ Set.uIcc 0 T, HasDerivAt (fun t => -2 * (t ^ 3 * E t x)) ((4 * x_1 ^ 4 * ‖x - c‖ ^ 2 - 6 * x_1 ^ 2) * E x_1 x) x_1
        · intro t _
          --> t : ℝ;  a✝ : t ∈ Set.uIcc 0 T
          --> ⊢ HasDerivAt (fun t => -2 * (t ^ 3 * E t x)) ((4 * t ^ 4 * ‖x - c‖ ^ 2 - 6 * t ^ 2) * E t x) t
          refine (((hasDerivAt_pow 3 t).mul (((hasDerivAt_pow 2 t).neg.mul_const (‖x-c‖^2)).exp)).const_mul (-2)).congr_deriv ?_
          --> ⊢ -2 * (↑3 * t ^ (3 - 1) * Real.exp ((-fun x => x ^ 2) t * ‖x - c‖ ^ 2) + t ^ 3 * (Real.exp ((-fun x => x ^ 2) t * ‖x - c‖ ^ 2) * (-(↑2 * t ^ (2 - 1)) * ‖x - c‖ ^ 2))) = … * E t x
          simp [E]; /-> ⊢ -(2 * (3 * t ^ 2 * Real.exp (-(t ^ 2 * ‖x - c‖ ^ 2)) + -(t ^ 3 * (Real.exp (-(t ^ 2 * ‖x - c‖ ^ 2)) * (2 * t * ‖x - c‖ ^ 2))))) = … * Real.exp (-(t ^ 2 * ‖x - c‖ ^ 2)) -/ ring
        --> ⊢ IntervalIntegrable (fun t => (4 * t ^ 4 * ‖x - c‖ ^ 2 - 6 * t ^ 2) * E t x) volume 0 T
        · exact Continuous.intervalIntegrable (by unfold E; fun_prop) _ _
      simp only [integral_mul_const, intervalIntegral.integral_mul_const, ← intervalIntegral.integral_of_le hT.le, e]
      --> ⊢ ∫ (y : Space), -2 * (T ^ 3 * E T y) * u y = -2 * ∫ (x : Space), Real.exp (-1 * ‖x‖ ^ 2) * u (T⁻¹ • x + c)
      have := Measure.integral_comp_inv_smul_of_nonneg (volume : Measure Space) (fun x => E T (x+c)*u (x+c)) hT.le
      --> this : ∫ (x : Space), E T (T⁻¹ • x + c) * u (T⁻¹ • x + c) = T ^ Module.finrank ℝ Space • ∫ (x : Space), E T (x + c) * u (x + c)
      rw [integral_add_right_eq_self (fun x => E T x*u x)] at this
      --> this : … = T ^ Module.finrank ℝ Space • ∫ (x : Space), E T x * u x ∂volume
      simp only [mul_assoc, integral_const_mul]; congr 1
      --> ⊢ T ^ 3 * ∫ (a : Space), E T a * u a = ∫ (x : Space), Real.exp (-1 * ‖x‖ ^ 2) * u (T⁻¹ • x + c)
      simpa [E,norm_smul,mul_pow,hT.ne'] using this.symm
    --> ⊢ Integrable (Function.uncurry fun x x_1 => (4 * x ^ 4 * ‖x_1 - c‖ ^ 2 - 6 * x ^ 2) * E x x_1 * u x_1) ((volume.restrict (Set.Ioc 0 T)).prod volume)
    · have k : IntegrableOn (Function.uncurry fun t x => (4*t^4*‖x-c‖^2-6*t^2)*E t x*u x) (Set.Icc 0 T ×ˢ tsupport u) (volume.prod volume) :=
        ContinuousOn.integrableOn_compact (isCompact_Icc.prod hu.compact) (Continuous.continuousOn (by unfold Function.uncurry E; /-> ⊢ Continuous fun a => (fun t x => (4 * t ^ 4 * ‖x - c‖ ^ 2 - 6 * t ^ 2) * Real.exp (-t ^ 2 * ‖x - c‖ ^ 2) * u x) a.1 a.2 -/ fun_prop))
      rw [Measure.restrict_prod_eq_prod_univ]
      --> ⊢ Integrable … ((volume.prod volume).restrict (Set.Ioc 0 T ×ˢ Set.univ))
      refine k.of_forall_diff_eq_zero (measurableSet_Ioc.prod .univ) fun p hp => ?_
      --> p : ℝ × Space;  hp : p ∈ Set.Ioc 0 T ×ˢ Set.univ \ Set.Icc 0 T ×ˢ tsupport u
      --> ⊢ Function.uncurry (fun t x => (4 * t ^ 4 * ‖x - c‖ ^ 2 - 6 * t ^ 2) * E t x * u x) p = 0
      have : u p.2 = 0 := image_eq_zero_of_notMem_tsupport fun h => hp.2 ⟨Set.Ioc_subset_Icc_self hp.1.1,h⟩
      simp [Function.uncurry,this]
  obtain ⟨M,hM⟩ := cu.bounded_above_of_compact_support hu.compact
  --> M : ℝ;  hM : ∀ (x : Space), ‖u x‖ ≤ M
  have v : ∫ x : Space, Real.exp (-1*‖x‖^2) = √Real.pi^3 := by
    have z : pt 0 = 0 := by ext k; /-> k : Fin 3  ⊢ (pt 0).ofLp k = WithLp.ofLp 0 k -/ fin_cases k <;> rfl
    simpa [G,z,ov] using Gov (a:=1) (b:=0) (X:=0) (Y:=0) (by simp)
  have D : Tendsto (fun T : ℝ => ∫ x : Space, Real.exp (-1*‖x‖^2)*u (T⁻¹ • x+c)) atTop (𝓝 (∫ x : Space, Real.exp (-1*‖x‖^2)*u c)) := by
    refine tendsto_integral_filter_of_dominated_convergence (fun x => Real.exp (-1*‖x‖^2)*M) (.of_forall fun T => Continuous.aestronglyMeasurable (by fun_prop)) (.of_forall fun T => .of_forall fun x => ?_) ((Integrable.of_integral_ne_zero (by rw [v]; positivity)).mul_const _) (.of_forall fun x => ?_)
    --> T : ℝ;  x : Space  ⊢ ‖Real.exp (-1 * ‖x‖ ^ 2) * u (T⁻¹ • x + c)‖ ≤ Real.exp (-1 * ‖x‖ ^ 2) * M
    · rw [norm_mul, Real.norm_of_nonneg (Real.exp_pos _).le]; gcongr; /-> ⊢ ‖u (T⁻¹ • x + c)‖ ≤ M -/ exact hM _
    --> x : Space
    --> ⊢ Tendsto (fun n => Real.exp (-1 * ‖x‖ ^ 2) * u (n⁻¹ • x + c)) atTop (𝓝 (Real.exp (-1 * ‖x‖ ^ 2) * u c))
    · exact ((cu.tendsto c).comp (by simpa using ((tendsto_inv_atTop_zero (𝕜:=ℝ)).smul_const x).add_const c)).const_mul _
  have F := tendsto_nhds_unique (A.congr' ((eventually_gt_atTop 0).mono C)) (D.const_mul (-2))
  --> F : ∫ (y : Space), √Real.pi / 2 * (1 / ‖y - c‖) * lap u y = -2 * ∫ (x : Space), Real.exp (-1 * ‖x‖ ^ 2) * u c
  simp only [mul_assoc, integral_const_mul, one_div_mul_eq_div] at F
  --> F : √Real.pi / 2 * ∫ (a : Space), lap u a / ‖a - c‖ = -2 * ∫ (x : Space), Real.exp (-1 * ‖x‖ ^ 2) * u c
  rw [integral_mul_const, v, pow_succ, Real.sq_sqrt Real.pi_pos.le] at F
  --> F : √Real.pi / 2 * ∫ (a : Space), lap u a / ‖a - c‖ = -2 * (Real.pi * √Real.pi * u c)
  apply mul_left_cancel₀ sp.ne'; /-> ⊢ √Real.pi * ∫ (x : Space), lap u x / ‖x - c‖ = √Real.pi * (-(4 * Real.pi) * u c) -/ linarith
lemma dual {u r : Space → ℝ} (hu : Trial u) (hr : Rapid r) : 2*(∫ x, r x*u x) - J r r/(4*Real.pi) ≤ ∫ x, gradSq u x := by
  have key (u : Space → ℝ) (hu : Test u) : 2*(∫ x, r x*u x) - J r r/(4*Real.pi) ≤ ∫ x, gradSq u x := by
    have hl : Rapid (fun x => -lap u x) := by unfold lap; /-> ⊢ Rapid fun x => -∑ k, pd (unit k) (pd (unit k) u) x -/ fun_prop
    have e f : J f (fun x => -lap u x) = 4*Real.pi*∫ x, f x*u x := by
      rw [J,← integral_const_mul]; congr 1; ext x
      --> x : Space  ⊢ ∫ (y : Space), f x * -lap u y / ‖x - y‖ = 4 * Real.pi * (f x * u x)
      simp only [mul_div_assoc, integral_const_mul, neg_div, integral_neg, norm_sub_rev x, fund hu]; /-> ⊢ f x * -(-(4 * Real.pi) * u x) = 4 * Real.pi * (f x * u x) -/ ring
    have h : 2*J _ _-J _ _ ≤ J _ _ := coulomb_tangent_le hl hr
    --> h : 2 * J (fun x => -lap u x) r - J r r ≤ J (fun x => -lap u x) fun x => -lap u x
    have k : ∫ x, -lap u x*u x = ∫ x, gradSq u x := by
      simp only [lap,gradSq,neg_mul,sum_mul,integral_neg,sq]
      --> ⊢ -∫ (a : Space), ∑ i, pd (unit i) (pd (unit i) u) a * u a = ∫ (x : Space), ∑ x_1, pd (unit x_1) u x * pd (unit x_1) u x
      simp (disch := intros; fun_prop) only [integral_finsetSum]
      --> ⊢ -∑ i, ∫ (a : Space), pd (unit i) (pd (unit i) u) a * u a = ∑ i, ∫ (a : Space), pd (unit i) u a * pd (unit i) u a
      rw [← sum_neg_distrib]
      --> ⊢ ∑ x, -∫ (a : Space), pd (unit x) (pd (unit x) u) a * u a = …
      exact sum_congr rfl fun k _ => (by_parts (by fun_prop) hu.trial _).symm
    rw [Jc hl hr,e,e,k] at h
    --> h : 2 * (4 * Real.pi * ∫ (x : Space), r x * u x) - J r r ≤ 4 * Real.pi * ∫ (x : Space), gradSq u x
    rw [sub_le_comm, le_div_iff₀ (by positivity)]; /-> ⊢ ((2 * ∫ (x : Space), r x * u x) - ∫ (x : Space), gradSq u x) * (4 * Real.pi) ≤ J r r -/ linarith
  obtain ⟨F,h⟩ := hu.exists_approximates
  --> F : ℕ → Space → ℝ;  h : Approximates F u
  exact le_of_tendsto_of_tendsto' (((h.value.integral_mul (V:=r) (by fun_prop)).const_mul 2).sub_const _) h.gradSq.integral fun n => key _ (h.test n)
end My
end
end

-- Module Gp
def Gp.Facts : Prop :=
  (∀ «p» : ℕ, «p» < Numerics.«MP» → ((0 : ℝ) ≤ (Numerics.«cC» «p»))) ∧
  ((0 : ℝ) < (Numerics.«TH» - (Numerics.«par» (2 : ℕ)))) ∧
  (Numerics.psd Numerics.«MP» fun «p» «q» : ℕ => (Numerics.«gapM» «p» «q»)) ∧
  True
section
noncomputable section
namespace My
open QM Numerics Finset MeasureTheory Filter Topology
set_option maxHeartbeats 1000000
lemma jL {n c v} {A : ℕ → ℝ} {f : ℕ → Space → ℝ} (h : ∀ i, Trial (f i)) (k : Trial v) (e : ∀ i, J (f i) v = A i) : J (Lin n c f) v = Σ< i n, c i*A i := by
  simpa [← e,J,Lin] using repulsion_sum_sum (range n) (range 1) c (fun _ => 1) (fun i _ => (h i).rapid) (fun _ _ => k.rapid)
lemma jC {f h} (a : Trial f) (b : Trial h) : J f h = J h f := Jc a.rapid b.rapid
lemma jR {n c v} {A : ℕ → ℝ} {f : ℕ → Space → ℝ} (h : ∀ i, Trial (f i)) (k : Trial v) (e : ∀ i, J v (f i) = A i) : J v (Lin n c f) = Σ< i n, c i*A i := (jC k (LinT _ _ h)).trans (jL h k fun i => (jC (h i) k).trans (e i))
lemma jS {f h v} (a : Trial f) (b : Trial h) (k : Trial v) : J (fun x => f x-h x) v = J v f-J v h := by
  rw [jC k a,jC k b]
  --> ⊢ J (fun x => f x - h x) v = J f v - J h v
  simpa [J,Lin,sum_range_succ,sg,sub_eq_add_neg] using jL (n:=2) (c:=sg) (f:=fun i => if i=0 then f else h) (fun i => by split_ifs <;> assumption) k fun _ => rfl
def ch (k : ℕ) (x : Space) := Lin NN (pF k) ph x
@[fun_prop] lemma chT (i) : Trial (ch i) := LinT _ _ phT
def rh (p : ℕ) (x : Space) := g (MS+p) x-Lin nR (pY p) ch x
lemma rhT (p) : Trial (rh p) := (gT _).sub (LinT _ _ chT)
lemma jrr (p q) : J (rh p) (rh q) = jr p q := by
  have a i k : J (g (MS+i)) (ch k) = jx i k := jR phT (gT _) fun _ => jR bT (gT _) fun _ => Gcou (Ap _) (Ap _)
  have b l k : J (ch l) (ch k) = jxx l k := jL phT (chT _) fun _ => jL bT (chT _) fun j => by rw [← a,← add_assoc]; /-> l k j : ℕ  ⊢ J (bs j) (ch k) = J (g (MS + MP + j)) (ch k) -/ rfl
  have t p := LinT nR (pY p) chT
  --> t : ∀ (p : ℕ), Trial (Lin nR (pY p) ch)
  have c p q : J (g (MS+p)) (Lin nR (pY q) ch) = jm p q := jR chT (gT _) (a p)
  refine (jS (gT _) (t _) (rhT q)).trans (congrArg₂ _ ((jS (gT _) (t _) (gT _)).trans (congrArg₂ _ (Gcou (Ap _) (Ap _)) (c p q))) ((jS (gT _) (t _) (t _)).trans (congrArg₂ _ ((jC (t _) (gT _)).trans (c q p)) (jL chT (t _) fun l => jR chT (chT _) (b l)))))
def Ws (x : Space) := Lin MS wC g x
def Wt (x : Space) := Lin Mt (fun p => wC (MS+p)) (fun p => g (MS+p)) x
@[fun_prop] lemma WsT : Trial Ws := LinT _ _ gT
@[fun_prop] lemma WtT : Trial Wt := LinT _ _ fun _ => gT _
lemma gap1 (h : Gp.Facts) {u} (hu : Trial u) : (Σ< p MP, pd0 p*II (g (MS+p)) u^2) ≤ (TH-par 2)/2*(∫ x, gradSq u x)+Σ< k nR, II (ch k) u^2 := by
  obtain ⟨m,hm⟩ : ∃ m : ℕ → ℝ, ∀ p, II (g (MS+p)) u = m p := ⟨_,fun _ => rfl⟩
  have k := h.2.1
  --> k : 0 < TH - par 2
  let z p := 2/(TH-par 2)*(pd0 p*m p)
  have t := LinT MP z rhT
  --> t : Trial (Lin MP z rh)
  have d : 2*II _ _-_ ≤ _ := dual hu t.rapid
  --> d : 2 * II (Lin MP z rh) u - J (Lin MP z rh) (Lin MP z rh) / (4 * Real.pi) ≤ ∫ (x : Space), gradSq u x
  have e p : II (rh p) u = m p-Σ< k nR, pY p k*II (ch k) u := by
    have := LinT nR (pY p) chT
    --> this : Trial (Lin nR (pY p) ch)
    rw [← hm,← il chT hu]; simp only [II,rh,sub_mul]; /-> ⊢ ∫ (x : Space), g (MS + p) x * u x - Lin nR (pY p) ch x * u x = (∫ (x : Space), g (MS + p) x * u x) - ∫ (x : Space), Lin nR (pY p) ch x * u x -/ exact integral_sub (by fun_prop) (by fun_prop)
  rw [jL rhT t fun p => jR rhT (rhT p) (jrr p),il rhT hu] at d
  --> d : 2 * ∑ i ∈ range MP, z i * II (rh i) u - (∑ i ∈ range MP, z i * ∑ i_1 ∈ range MP, z i_1 * jr i i_1) / (4 * Real.pi) ≤ ∫ (x : Space), gradSq u x
  have P := h.2.2.1 m
  have s : 0 ≤ Σ< k nR, (II (ch k) u-Σ< p MP, pd0 p*m p*pY p k)^2 := by positivity
  simp only [sub_sq,sum_add_distrib,sum_sub_distrib] at s
  --> s : 0 ≤ ∑ x ∈ range nR, II (ch x) u ^ 2 - ∑ x ∈ range nR, 2 * II (ch x) u * ∑ p ∈ range MP, pd0 p * m p * pY p x + ∑ x ∈ range nR, (∑ p ∈ range MP, pd0 p * m p * pY p x) ^ 2
  have e1 : (TH-par 2)*(Σ< p MP, z p*II (rh p) u) = (Σ< p MP, pd0 p*m p^2)-(Σ< k nR, 2*II (ch k) u*Σ< p MP, pd0 p*m p*pY p k)+(Σ< p MP, pd0 p*m p^2) := by
    simp only [mul_sum]; rw [sum_comm,← sum_sub_distrib,← sum_add_distrib]; refine sc fun p _ => ?_
    --> p : ℕ;  x✝ : p < MP
    --> ⊢ (TH - par 2) * (z p * II (rh p) u) = pd0 p * m p ^ 2 - ∑ x ∈ range nR, 2 * II (ch x) u * (pd0 p * m p * pY p x) + pd0 p * m p ^ 2
    rw [show (Σ< k nR, 2*II (ch k) u*(pd0 p*m p*pY p k)) = 2*pd0 p*m p*Σ< k nR, pY p k*II (ch k) u by rw [mul_sum]; exact sc fun _ _ => by ring,e]
    --> ⊢ (TH - par 2) * (z p * (m p - ∑ k ∈ range nR, pY p k * II (ch k) u)) = pd0 p * m p ^ 2 - 2 * pd0 p * m p * ∑ k ∈ range nR, pY p k * II (ch k) u + pd0 p * m p ^ 2
    simp only [z]; field_simp; /-> ⊢ 2 * pd0 p * m p * (m p - ∑ x ∈ range nR, pY p x * II (ch x) u) = pd0 p * m p * (m p - 2 * ∑ x ∈ range nR, pY p x * II (ch x) u + m p) -/ ring
  have e2 : (Σ< p MP, Σ< q MP, m p*gapM p q*m q) = (Σ< p MP, Σ< q MP, (if p=q then pd0 p*m p^2 else 0))-(TH-par 2)/2*((Σ< p MP, z p*Σ< q MP, z q*jr p q)/(4*Real.pi))-Σ< k nR, (Σ< p MP, pd0 p*m p*pY p k)^2 := by
    simp only [sq,sum_mul_sum]; simp only [mul_sum,sum_div,sum_comm (s:=range nR) (t:=range MP),← sum_sub_distrib]
    --> ⊢ … = ∑ x ∈ range MP, ∑ x_1 ∈ range MP, ((if x = x_1 then pd0 x * (m x * m x) else 0) - (TH - par 2) / 2 * (z x * (z x_1 * jr x x_1) / (4 * Real.pi)) - ∑ x_2 ∈ range nR, pd0 x * m x * pY x x_2 * (pd0 x_1 * m x_1 * pY x_1 x_2))
    refine sc fun p _ => sc fun q _ => ?_
    --> p : ℕ;  x✝¹ : p < MP;  q : ℕ;  x✝ : q < MP
    --> ⊢ m p * gapM p q * m q = (if p = q then pd0 p * (m p * m p) else 0) - (TH - par 2) / 2 * (z p * (z q * jr p q) / (4 * Real.pi)) - ∑ x ∈ range nR, pd0 p * m p * pY p x * (pd0 q * m q * pY q x)
    rw [show (Σ< k nR, pd0 p*m p*pY p k*(pd0 q*m q*pY q k)) = pd0 p*m p*pd0 q*m q*Σ< k nR, pY p k*pY q k by rw [mul_sum]; exact sc fun _ _ => by ring,gapM]
    --> ⊢ m p * ((if p = q then pd0 p else 0) - pd0 p * pd0 q * (jr p q / (2 * Real.pi * (TH - par 2)) + ∑ k ∈ range nR, pY p k * pY q k)) * m q = … - pd0 p * m p * pd0 q * m q * ∑ k ∈ range nR, pY p k * pY q k
    simp only [z]; /-> ⊢ … = … - (TH - par 2) / 2 * (2 / (TH - par 2) * (pd0 p * m p) * (2 / (TH - par 2) * (pd0 q * m q) * jr p q) / (4 * Real.pi)) - … -/ split_ifs with c <;> (try subst c) <;> field_simp <;> ring
  have e3 : (Σ< p MP, Σ< q MP, (if p=q then pd0 p*m p^2 else 0)) = Σ< p MP, pd0 p*m p^2 := sc fun p h => by simp [h]
  replace P := P.trans_eq e2
  --> P : 0 ≤ (∑ p ∈ range MP, ∑ q ∈ range MP, if p = q then pd0 p * m p ^ 2 else 0) - (TH - par 2) / 2 * ((∑ p ∈ range MP, z p * ∑ q ∈ range MP, z q * jr p q) / (4 * Real.pi)) - ∑ k ∈ range nR, (∑ p ∈ range MP, pd0 p * m p * pY p k) ^ 2
  simp only [hm]; /-> ⊢ ∑ x ∈ range MP, pd0 x * m x ^ 2 ≤ … -/ linarith [mul_le_mul_of_nonneg_left d k.le]
lemma gap (o : Oc.Facts) (h : Gp.Facts) {u} (hu : Trial u) : (par 0+par 1)*(∫ x, u x^2) ≤ TH/2*(∫ x, gradSq u x)+(∫ x, Ws x*u x^2)+3*(∫ x, Wt x*u x^2)+Σ< k nR, II (ch k) u^2 := by
  have a x : par 0+par 1 ≤ Ws x+3*Wt x+Σ< p MP, cC p*g (MS+p) x := by
    refine (oct o 0 (by simp) x).trans_eq ?_
    --> ⊢ ∑ p ∈ range MT, oC 0 p * g p x = Ws x + 3 * Wt x + ∑ p ∈ range MP, cC p * g (MS + p) x
    simp only [MT,MP,sum_range_add,Ws,Wt,Lin]; rw [add_assoc,← add_assoc (3*_),mul_sum,← sum_add_distrib]
    --> ⊢ ∑ p ∈ range MS, oC 0 p * g p x + (∑ x_1 ∈ range Mt, oC 0 (MS + x_1) * g (MS + x_1) x + ∑ x_1 ∈ range Mc, oC 0 (MS + (Mt + x_1)) * g (MS + (Mt + x_1)) x) = ∑ i ∈ range MS, wC i * g i x + (∑ x_1 ∈ range Mt, (3 * (wC (MS + x_1) * g (MS + x_1) x) + cC x_1 * g (MS + x_1) x) + ∑ x_1 ∈ range Mc, cC (Mt + x_1) * g (MS + (Mt + x_1)) x)
    refine congrArg₂ _ ?_ (congrArg₂ _ ?_ ?_) <;> refine sc fun p h => ?_ <;> simp [oC,cC,h,mul_assoc]
  have b x : (Σ< p MP, cC p/gA (MS+p)*g (MS+p) x) ≤ par 2 := by
    have := oct o 1 (by simp) x
    --> this : oB 1 ≤ ∑ p ∈ range MT, oC 1 p * g p x
    rw [MT,sum_range_add,sum_eq_zero fun p h => by simp [oC,mem_range.1 h]] at this
    --> this : oB 1 ≤ 0 + ∑ x_1 ∈ range (Mt + Mc), oC 1 (MS + x_1) * g (MS + x_1) x
    simpa [oB,oC,MP] using this
  have A : ∫ x, (par 0+par 1)*u x^2 ≤ ∫ x, (Ws x*u x^2+3*(Wt x*u x^2)+Σ< p MP, cC p*(g (MS+p) x*u x^2)) := integral_mono (by fun_prop) (by fun_prop) fun x => by
    --> x : Space
    --> ⊢ (par 0 + par 1) * u x ^ 2 ≤ Ws x * u x ^ 2 + 3 * (Wt x * u x ^ 2) + ∑ p ∈ range MP, cC p * (g (MS + p) x * u x ^ 2)
    simpa only [add_mul,sum_mul,mul_assoc] using mul_le_mul_of_nonneg_right (a x) (sq_nonneg (u x))
  have B : ∫ x, (Σ< p MP, cC p/gA (MS+p)*(g (MS+p) x*gradSq u x)) ≤ ∫ x, par 2*gradSq u x := integral_mono (by unfold gradSq; fun_prop) (by unfold gradSq; fun_prop) fun x => by
    --> x : Space  ⊢ ∑ p ∈ range MP, cC p / gA (MS + p) * (g (MS + p) x * gradSq u x) ≤ par 2 * gradSq u x
    simpa only [sum_mul,mul_assoc] using mul_le_mul_of_nonneg_right (b x) (show 0 ≤ gradSq u x by unfold gradSq; /-> ⊢ 0 ≤ ∑ k, pd (unit k) u x ^ 2 -/ positivity)
  rw [integral_add (by fun_prop) (by fun_prop),integral_add (by fun_prop) (by fun_prop),integral_finsetSum _ (by intros; fun_prop)] at A
  --> A : … ≤ ((∫ (a : Space), Ws a * u a ^ 2) + ∫ (a : Space), 3 * (Wt a * u a ^ 2)) + ∑ i ∈ range MP, ∫ (a : Space), cC i * (g (MS + i) a * u a ^ 2)
  rw [integral_finsetSum _ (by intros; unfold gradSq; fun_prop)] at B
  --> B : ∑ i ∈ range MP, ∫ (a : Space), cC i / gA (MS + i) * (g (MS + i) a * gradSq u a) ≤ ∫ (x : Space), par 2 * gradSq u x
  simp only [integral_const_mul] at A B
  --> A : (par 0 + par 1) * ∫ (a : Space), u a ^ 2 ≤ ((∫ (a : Space), Ws a * u a ^ 2) + 3 * ∫ (a : Space), Wt a * u a ^ 2) + ∑ x ∈ range MP, cC x * ∫ (a : Space), g (MS + x) a * u a ^ 2
  --> B : ∑ x ∈ range MP, cC x / gA (MS + x) * ∫ (a : Space), g (MS + x) a * gradSq u a ≤ par 2 * ∫ (a : Space), gradSq u a
  have C : (Σ< p MP, cC p*∫ x, g (MS+p) x*u x^2) ≤ Σ< p MP, (pd0 p*II (g (MS+p)) u^2+(cC p/gA (MS+p)*∫ x, g (MS+p) x*gradSq u x)/2) := sum_le_sum fun p hp => (mul_le_mul_of_nonneg_left (poin _ hu) (h.1 p (mem_range.1 hp))).trans_eq (by unfold pd0 II; /-> p : ℕ;  hp : p ∈ range MP  ⊢ cC p * (√(gA (MS + p) / Real.pi) ^ 3 * (∫ (x : Space), g (MS + p) x * u x) ^ 2 + (∫ (x : Space), g (MS + p) x * gradSq u x) / (2 * gA (MS + p))) = cC p * √(gA (MS + p) / Real.pi) ^ 3 * (∫ (x : Space), g (MS + p) x * u x) ^ 2 + (cC p / gA (MS + p) * ∫ (x : Space), g (MS + p) x * gradSq u x) / 2 -/ ring)
  rw [sum_add_distrib,← sum_div] at C
  --> C : … ≤ ∑ x ∈ range MP, pd0 x * II (g (MS + x)) u ^ 2 + (∑ i ∈ range MP, cC i / gA (MS + i) * ∫ (x : Space), g (MS + i) x * gradSq u x) / 2
  linarith [gap1 h hu]
end My
end
end

-- Module On
def On.Facts : Prop :=
  (∀ «k» : ℕ, «k» < Numerics.«MS» → ((Numerics.«wa» (Numerics.«wl» «k»)) = (Numerics.«gA» «k»))) ∧
  ((0 : ℝ) < (Numerics.«par» (1 : ℕ))) ∧
  True
section
noncomputable section
namespace My
open QM Numerics Finset MeasureTheory Filter Topology
set_option maxHeartbeats 1000000
def mu (f h : Space → ℝ) (x : Space) := f x*h x
lemma muT {f h} (a : Trial f) (b : Trial h) : Trial (mu f h) := by unfold mu; fun_prop
lemma muL (n c f h) : mu (Lin n c f) h = Lin n c fun i => mu (f i) h := by ext x; simp only [mu,Lin,sum_mul,mul_assoc]
lemma muR (n c f h) : mu h (Lin n c f) = Lin n c fun i => mu h (f i) := by ext x; simp only [mu,Lin,mul_sum,mul_left_comm]
lemma igg (f k j) : II f (mu (g k) (g j)) = pC k j*II f (G (pA k j) (pX k j)) := by
  simp only [II,mu,gg,mul_left_comm (f _),integral_const_mul]
lemma io3 (i k j) : II (g i) (mu (g k) (g j)) = o3 i k j := (igg _ _ _).trans (congrArg _ (Gov (add_pos (Ap _) (pAp _ _))))
lemma iV (i j) : II (bs i) (mu Ws (bs j)) = bV i j := (congrArg _ (muL _ _ _ _)).trans (iR' (fun _ => muT (gT _) (bT _)) (bT _) fun _ _ => io3 _ _ _)
lemma iVt (i j) : II (bs i) (mu Wt (bs j)) = bVt i j := (congrArg _ (muL _ _ _ _)).trans (iR' (fun _ => muT (gT _) (bT _)) (bT _) fun _ _ => io3 _ _ _)
lemma iLV (i j) : II (lg (MT+i)) (mu Ws (bs j)) = bLV i j := (congrArg _ (muL _ _ _ _)).trans (iR' (fun _ => muT (gT _) (bT _)) (lgT _) fun k _ => (igg _ k (MT+j)).trans (congrArg _ (Gov1 (Ap _) (pAp _ _))))
lemma iVV (m : Mo.Facts) (h : On.Facts) {i j} (hi : i<Nb) (hj : j ≤ i) : II (mu Ws (bs i)) (mu Ws (bs j)) = bVV i j := by
  have e k l : II (mu (g k) (bs i)) (mu (g l) (bs j)) = pC k l*(pC (MT+i) (MT+j)*ov (pA (MT+i) (MT+j)) (pA k l) (dd (pX (MT+i) (MT+j)) (pX k l))) := by
    rw [← Gov (add_pos (pAp _ _) (pAp _ _)),← II,Ic (G _ _),← igg,Ic (G _ _),← igg]; simp only [II,mu,bs]; congr 1; ext x; /-> x : Space  ⊢ g k x * g (MT + i) x * (g l x * g (MT + j) x) = g (MT + i) x * g (MT + j) x * (g k x * g l x) -/ ring
  rw [show Ws = Lin MS wC g from rfl,muL,muL]
  --> ⊢ II (Lin MS wC fun i_1 => mu (g i_1) (bs i)) (Lin MS wC fun i => mu (g i) (bs j)) = bVV i j
  have t i k := muT (gT k) (bT i)
  --> t : ∀ (i k : ℕ), Trial (mu (g k) (bs i))
  rw [iL' (t i) (LinT _ _ (t j)) fun k _ => iR' (t j) (t i k) fun l _ => e k l,bVV,if_pos hj,vv]
  simp only [mul_sum]; rw [tri]; refine sc fun k hk => sc fun l hl => ?_
  --> k : ℕ;  hk : k < MS;  l : ℕ;  hl : l < k + 1  ⊢ (long)
  have s : II (mu (g l) (bs i)) (mu (g k) (bs j)) = II (mu (g k) (bs i)) (mu (g l) (bs j)) := by simp only [II,mu]; congr 1; ext x; /-> x : Space  ⊢ g l x * bs i x * (g k x * bs j x) = g k x * bs i x * (g l x * bs j x) -/ ring
  rw [← e l k,s,e]
  simp only [vC,vF,vE,m.2.1 i hi,m.2.1 j (by omega),h.1 k hk,h.1 l (by omega),ov,dde,pA]
  generalize Real.exp _ = E; split_ifs <;> ring
def Hb (i : ℕ) (x : Space) := -TH/2*lg (MT+i) x+Ws x*bs i x-par 0*bs i x
lemma HbT (i) : Trial (Hb i) := by unfold Hb; /-> ⊢ Trial fun x => -TH / 2 * lg (MT + i) x + Ws x * bs i x - par 0 * bs i x -/ fun_prop
lemma iHb {f} (t : Trial f) (j) : II f (Hb j) = -TH/2*II f (lg (MT+j))+II f (mu Ws (bs j))-par 0*II f (bs j) := by
  simp (disch := fun_prop) only [II,mu,Hb,← integral_const_mul,← integral_add,← integral_sub]; congr 1; ext x; /-> x : Space  ⊢ f x * (-TH / 2 * lg (MT + j) x + Ws x * bs j x - par 0 * bs j x) = -TH / 2 * (f x * lg (MT + j) x) + f x * (Ws x * bs j x) - par 0 * (f x * bs j x) -/ ring
lemma iH (i j) : II (bs i) (Hb j) = bH i j := by rw [iHb (bT i),iV,Ic,bH,← iL,← iS]; /-> ⊢ -TH / 2 * II (lg (MT + j)) (bs i) + bV i j - par 0 * II (bs i) (bs j) = (-TH / 2 * ∫ (x : Space), lg (MT + j) x * g (MT + i) x) + bV i j - par 0 * ∫ (x : Space), g (MT + i) x * g (MT + j) x -/ rfl
lemma iHH (m : Mo.Facts) (h : On.Facts) {i j} (hi : i<Nb) (hj : j<Nb) : II (Hb i) (Hb j) = bHH i j := by
  rw [iHb (HbT i)]; simp only [Ic (Hb i)]
  --> ⊢ -TH / 2 * II (lg (MT + j)) (Hb i) + II (mu Ws (bs j)) (Hb i) - par 0 * II (bs j) (Hb i) = bHH i j
  have e : (if j ≤ i then bVV i j else bVV j i) = II (mu Ws (bs j)) (mu Ws (bs i)) := by
    split_ifs with c
    --> c : j ≤ i  ⊢ bVV i j = II (mu Ws (bs j)) (mu Ws (bs i))
    · rw [Ic,iVV m h hi c]
    --> c : ¬j ≤ i  ⊢ bVV j i = II (mu Ws (bs j)) (mu Ws (bs i))
    · rw [iVV m h hj (by omega)]
  have l : II (lg (MT+j)) (lg (MT+i)) = _ := Gov2 (Ap _) (Ap _)
  --> l : II (lg (MT + j)) (lg (MT + i)) = ov2 (gA (MT + j)) (gA (MT + i)) (dd (gX (MT + j)) (gX (MT + i)))
  rw [iH,iHb (lgT _),iHb (muT WsT (bT j)),bHH,e,l,iLV,Ic (mu _ _) (lg _),iLV,Ic (mu _ _) (bs _),iV,← iL]; rfl
def fo (f h : Space → ℝ) := form₁ (fun _ => 0) f h
lemma W0 : Weight fun _ : Space => (0:ℝ) := by fun_prop
def Gr (w h : Space → ℝ) := ∀ v, Trial v → TH*fo w v = II h v-II w (mu Ws v)+par 0*II w v
lemma GrL {w h : ℕ → Space → ℝ} (n c) (a : ∀ i, Trial (w i)) (b : ∀ i, Trial (h i)) (e : ∀ i, Gr (w i) (h i)) : Gr (Lin n c w) (Lin n c h) := fun v t => by
  --> ⊢ TH * fo (Lin n c w) v = II (Lin n c h) v - II (Lin n c w) (mu Ws v) + par 0 * II (Lin n c w) v
  rw [il b t,il a t,il a (muT WsT t),show fo (Lin n c w) v = Σ< i n, c i*fo (w i) v from form₁_sum W0 _ c (fun i _ => a i) t]
  --> ⊢ TH * ∑ i ∈ range n, c i * fo (w i) v = ∑ i ∈ range n, c i * II (h i) v - ∑ i ∈ range n, c i * II (w i) (mu Ws v) + par 0 * ∑ i ∈ range n, c i * II (w i) v
  simp only [mul_sum,← sum_add_distrib,← sum_sub_distrib]; /-> ⊢ ∑ i ∈ range n, TH * (c i * fo (w i) v) = ∑ x ∈ range n, (c x * II (h x) v - c x * II (w x) (mu Ws v) + par 0 * (c x * II (w x) v)) -/ exact sc fun i _ => by linear_combination c i*e i v t
lemma Grb (i) : Gr (bs i) (Hb i) := fun v t => by
  --> ⊢ TH * fo (bs i) v = II (Hb i) v - II (bs i) (mu Ws v) + par 0 * II (bs i) v
  rw [show fo (bs i) v = _ from ggreen _ W0 t]
  --> ⊢ TH * ∫ (x : Space), (-lg (MT + i) x / 2 + 0 * g (MT + i) x) * v x = …
  simp (disch := fun_prop) only [II,mu,Hb,← integral_const_mul,← integral_add,← integral_sub]; congr 1; ext x; /-> x : Space  ⊢ TH * (… * v x) = (-TH / 2 * lg (MT + i) x + Ws x * bs i x - par 0 * bs i x) * v x - bs i x * (Ws x * v x) + par 0 * (bs i x * v x) -/ ring
lemma refi (o : Oc.Facts) (gp : Gp.Facts) (d : 0<par 1) {u w h Y} (tu : Trial u) (tw : Trial w) (th : Trial h) (tY : Trial Y) (e : Gr w h) : II w h+3/2*II w (mu Wt w)+2*(II Y u-II Y w)-1/par 1*(II h h-2*II Y h+II Y Y)-(Σ< k nR, (II (ch k) u-II (ch k) w)^2)+par 0*(∫ x, u x^2) ≤ TH/2*(∫ x, gradSq u x)+∫ x, (Ws x+Wt x)*u x^2 := by
  obtain ⟨v,tv,uv⟩ : ∃ v, Trial v ∧ u = fun x => w x+v x := ⟨fun x => u x-w x,by fun_prop,by simp⟩
  have s {f} (t : Trial f) : ∫ x, gradSq f x = 2*fo f f := by rw [fo,form₁_self W0 t]; simp; /-> ⊢ ∫ (x : Space), gradSq f x = 2 * ((∫ (x : Space), gradSq f x) / 2) -/ ring
  have a : fo u u = fo w w+2*fo w v+fo v v := by
    subst uv; unfold fo
    --> tu : Trial fun x => w x + v x
    --> ⊢ (form₁ (fun x => 0) (fun x => w x + v x) fun x => w x + v x) = form₁ (fun x => 0) w w + 2 * form₁ (fun x => 0) w v + form₁ (fun x => 0) v v
    rw [form₁_add W0 tw tv tu,form₁_comm (φ:=w),form₁_comm (φ:=v),form₁_add W0 tw tv tw,form₁_add W0 tw tv tv,form₁_comm (φ:=v) (ψ:=w)]; /-> ⊢ form₁ (fun x => 0) w w + form₁ (fun x => 0) w v + (form₁ (fun x => 0) w v + form₁ (fun x => 0) v v) = … -/ ring
  have b k : II (ch k) u-II (ch k) w = II (ch k) v := by
    simp only [II,uv,mul_add]; rw [integral_add (by fun_prop) (by fun_prop)]; /-> ⊢ ((∫ (a : Space), ch k a * w a) + ∫ (a : Space), ch k a * v a) - ∫ (x : Space), ch k x * w x = ∫ (x : Space), ch k x * v x -/ ring
  have G := gap o gp tv
  --> G : (par 0 + par 1) * ∫ (x : Space), v x ^ 2 ≤ (((TH / 2 * ∫ (x : Space), gradSq v x) + ∫ (x : Space), Ws x * v x ^ 2) + 3 * ∫ (x : Space), Wt x * v x ^ 2) + ∑ k ∈ range nR, II (ch k) v ^ 2
  have P : 3/2*II w (mu Wt w)+2*(II Y u-II Y w)-1/par 1*(II h h-2*II Y h+II Y Y)+par 0*(∫ x, u x^2)+II w (mu Ws w)+(∫ x, Ws x*v x^2)+3*(∫ x, Wt x*v x^2) ≤ par 0*II w w+2*(II h v-II w (mu Ws v)+par 0*II w v)+(par 0+par 1)*(∫ x, v x^2)+∫ x, (Ws x+Wt x)*u x^2 := by
    simp (disch := fun_prop) only [II,mu,← integral_const_mul,← integral_add,← integral_sub]
    --> ⊢ ∫ (a : Space), 3 / 2 * (w a * (Wt a * w a)) + 2 * (Y a * u a - Y a * w a) - 1 / par 1 * (h a * h a - 2 * (Y a * h a) + Y a * Y a) + par 0 * u a ^ 2 + w a * (Ws a * w a) + Ws a * v a ^ 2 + 3 * (Wt a * v a ^ 2) ≤ ∫ (a : Space), par 0 * (w a * w a) + 2 * (h a * v a - w a * (Ws a * v a) + par 0 * (w a * v a)) + (par 0 + par 1) * v a ^ 2 + (Ws a + Wt a) * u a ^ 2
    refine integral_mono (by fun_prop) (by fun_prop) fun x => ?_
    --> x : Space
    --> ⊢ 3 / 2 * (w x * (Wt x * w x)) + 2 * (Y x * u x - Y x * w x) - 1 / par 1 * (h x * h x - 2 * (Y x * h x) + Y x * Y x) + par 0 * u x ^ 2 + w x * (Ws x * w x) + Ws x * v x ^ 2 + 3 * (Wt x * v x ^ 2) ≤ par 0 * (w x * w x) + 2 * (h x * v x - w x * (Ws x * v x) + par 0 * (w x * v x)) + (par 0 + par 1) * v x ^ 2 + (Ws x + Wt x) * u x ^ 2
    have n : Wt x ≤ 0 := sum_nonpos (s:=range Mt) (f:=fun p => wC (MS+p)*g (MS+p) x) fun p hp => mul_nonpos_of_nonpos_of_nonneg (by
      --> p : ℕ;  hp : p ∈ range Mt  ⊢ wC (MS + p) ≤ 0
      rw [mem_range] at hp; have := gp.1 p (by unfold MP; omega); rw [cC,if_pos hp] at this; linarith) (Real.exp_pos _).le
    have q : 0 ≤ 1/par 1*(h x-Y x)^2+2*(h x-Y x)*v x+par 1*v x^2 := (show 0 ≤ (h x-Y x+par 1*v x)^2/par 1 by positivity).trans_eq (by field_simp; /-> ⊢ (h x - Y x + par 1 * v x) ^ 2 = (h x - Y x) * (h x - Y x + par 1 * v x * 2) + par 1 ^ 2 * v x ^ 2 -/ ring)
    simp only [uv]; /-> ⊢ 3 / 2 * (w x * (Wt x * w x)) + 2 * (Y x * (w x + v x) - Y x * w x) - … + par 0 * (w x + v x) ^ 2 + w x * (Ws x * w x) + Ws x * v x ^ 2 + 3 * (Wt x * v x ^ 2) ≤ … + (Ws x + Wt x) * (w x + v x) ^ 2 -/ linarith [mul_nonpos_of_nonpos_of_nonneg n (sq_nonneg (w x-2*v x))]
  simp only [b]; rw [s tu,a]; rw [s tv] at G; /-> G : … ≤ ((TH / 2 * (2 * fo v v) + ∫ (x : Space), Ws x * v x ^ 2) + 3 * ∫ (x : Space), Wt x * v x ^ 2) + ∑ k ∈ range nR, II (ch k) v ^ 2  ⊢ … - ∑ x ∈ range nR, II (ch x) v ^ 2 + par 0 * ∫ (x : Space), u x ^ 2 ≤ TH / 2 * (2 * (fo w w + 2 * fo w v + fo v v)) + … -/ linarith [e w tw,e v tv,show II w h = II h w by simp only [II,mul_comm]]
def QF (c : ℕ → ℝ) (A : ℕ → ℕ → ℝ) := Σ< p NN, Σ< q NN, A p q*(c p*c q)
lemma iQ (c) {f h : ℕ → Space → ℝ} (A) (a : ∀ i, Trial (f i)) (b : ∀ i, Trial (h i)) (e : ∀ p q, II (f p) (h q) = A p q) : II (Lin NN c f) (Lin NN c h) = QF c A := by
  rw [iL' a (LinT _ _ b) fun p _ => iR' b (a p) fun q _ => e p q]; simp only [mul_sum]; /-> ⊢ ∑ x ∈ range NN, ∑ i ∈ range NN, c x * (c i * A x i) = QF c A -/ exact sc fun _ _ => sc fun _ _ => by ring
lemma oneb (o : Oc.Facts) (gp : Gp.Facts) (m : Mo.Facts) (h : On.Facts) {u} (tu : Trial u) : QF (fun p => II (ph p) u) oQ+par 0*(∫ x, u x^2) ≤ TH/2*(∫ x, gradSq u x)+∫ x, (Ws x+Wt x)*u x^2 := by
  set c := fun p => II (ph p) u
  --> ⊢ QF c oQ + par 0 * ∫ (x : Space), u x ^ 2 ≤ …
  have w p := LinT Nb (oW p) bT
  --> w : ∀ (p : ℕ), Trial (Lin Nb (oW p) bs)
  have H p := LinT Nb (oW p) HbT
  --> H : ∀ (p : ℕ), Trial (Lin Nb (oW p) Hb)
  have Y p := LinT NN (oY p) phT
  --> Y : ∀ (p : ℕ), Trial (Lin NN (oY p) ph)
  have R := refi o gp h.2.1 tu (LinT NN c w) (LinT NN c H) (LinT NN c Y) (GrL _ _ w H fun _ => GrL _ _ bT HbT Grb)
  have a q i : II (bs i) (Lin Nb (oW q) Hb) = zt1 q i := iR' HbT (bT _) fun _ _ => iH _ _
  have b p q : II (ph p) (Lin Nb (oW q) bs) = zfw p q := iL' bT (w _) fun _ _ => iR' bT (bT _) fun _ _ => iS _ _
  have y : II (Lin NN c fun p => Lin NN (oY p) ph) u = QF c oY := by
    rw [il Y tu]; simp only [il phT tu,mul_sum]; /-> ⊢ ∑ x ∈ range NN, ∑ i ∈ range NN, c x * (oY x i * II (ph i) u) = QF c oY -/ exact sc fun _ _ => sc fun _ _ => mul_left_comm _ _ _
  have k1 k : II (ch k) u-II (ch k) (Lin NN c fun p => Lin Nb (oW p) bs) = Σ< p NN, (pF k p-zxw k p)*c p := by
    rw [iR' (A:=zxw k) w (chT k) fun q _ => iL' phT (w q) fun p _ => b p q,show II (ch k) u = _ from il phT tu,← sum_sub_distrib]; /-> ⊢ ∑ x ∈ range NN, (pF k x * II (ph x) u - c x * zxw k x) = ∑ p ∈ range NN, (pF k p - zxw k p) * c p -/ exact sc fun _ _ => by simp only [c]; /-> x✝ : x✝¹ < NN  ⊢ pF k x✝¹ * II (ph x✝¹) u - II (ph x✝¹) u * zxw k x✝¹ = (pF k x✝¹ - zxw k x✝¹) * II (ph x✝¹) u -/ ring
  have k2 : (Σ< k nR, (Σ< p NN, (pF k p-zxw k p)*c p)^2) = QF c zk := by
    simp only [sq,sum_mul_sum]; simp only [QF,zk,sum_mul,sum_comm (s:=range nR) (t:=range NN)]; /-> ⊢ ∑ x ∈ range NN, ∑ y ∈ range NN, ∑ x_1 ∈ range nR, (pF x_1 x - zxw x_1 x) * c x * ((pF x_1 y - zxw x_1 y) * c y) = ∑ x ∈ range NN, ∑ q ∈ range NN, ∑ i ∈ range nR, (pF i x - zxw i x) * (pF i q - zxw i q) * (c x * c q) -/ exact sc fun _ _ => sc fun _ _ => sc fun _ _ => by ring
  simp only [k1] at R
  rw [k2,y,muR,iQ c zq1 w H fun p q => iL' bT (H _) fun _ _ => a _ _,
    iQ c zq2 H H fun p q => iL' HbT (H _) fun _ i => iR' HbT (HbT _) fun _ j => iHH m h i j,
    iQ c zq3 w (fun p => muT WtT (w p)) fun p q => iL' bT (muT WtT (w _)) fun _ _ => (congrArg _ (muR _ _ _ _)).trans (iR' (fun _ => muT WtT (bT _)) (bT _) fun _ _ => iVt _ _),
    iQ c zyw Y w fun p q => iL' phT (w _) fun _ _ => b _ _,
    iQ c zyh Y H fun p q => iL' phT (H _) fun _ _ => iL' bT (H _) fun _ _ => a _ _,
    iQ c zyy Y Y fun p q => iL' phT (Y _) fun i hi => (iR' phT (phT i) fun j hj => (phO m).2 i hi j hj).trans (by simp [hi])] at R
  --> R : QF c zq1 + 3 / 2 * QF c zq3 + 2 * (QF c oY - QF c zyw) - 1 / par 1 * (QF c zq2 - 2 * QF c zyh + QF c zyy) - QF c zk + par 0 * ∫ (x : Space), u x ^ 2 ≤ (TH / 2 * ∫ (x : Space), gradSq u x) + ∫ (x : Space), (Ws x + Wt x) * u x ^ 2
  refine le_trans (le_of_eq ?_) R; congr 1
  --> ⊢ QF c oQ = QF c zq1 + 3 / 2 * QF c zq3 + 2 * (QF c oY - QF c zyw) - 1 / par 1 * (QF c zq2 - 2 * QF c zyh + QF c zyy) - QF c zk
  simp only [QF,mul_sum,← sum_add_distrib,← sum_sub_distrib]; /-> ⊢ ∑ p ∈ range NN, ∑ q ∈ range NN, oQ p q * (c p * c q) = ∑ x ∈ range NN, ∑ x_1 ∈ range NN, (zq1 x x_1 * (c x * c x_1) + 3 / 2 * (zq3 x x_1 * (c x * c x_1)) + 2 * (oY x x_1 * (c x * c x_1) - zyw x x_1 * (c x * c x_1)) - 1 / par 1 * (zq2 x x_1 * (c x * c x_1) - 2 * (zyh x x_1 * (c x * c x_1)) + zyy x x_1 * (c x * c x_1)) - zk x x_1 * (c x * c x_1)) -/ exact sc fun _ _ => sc fun _ _ => by rw [oQ]; /-> x✝³ : ℕ;  x✝² : x✝³ < NN;  x✝¹ : ℕ;  x✝ : x✝¹ < NN  ⊢ (long) -/ ring
end My
end
end

-- Module Sg
section
noncomputable section
namespace My
open QM Numerics Finset MeasureTheory Filter Topology
set_option maxHeartbeats 1000000
variable {σ ct : ℕ → ℕ} (m : SpinOrbitals σ ct)
include m
lemma etm0_0 (hn : nP ≤ NN) : (Σ< k nK, Σ< x NN, Σ< z NN, sL k x*sL k z*((1)*r2 m x z)) = S2 m tm0_0 := by
  (conv_lhs => rw [Finset.sum_comm])
  --> ⊢ ∑ y ∈ range NN, ∑ x ∈ range nK, ∑ z ∈ range NN, sL x y * sL x z * (1 * r2 m y z) = S2 m tm0_0
  (conv_lhs => enter [2,_]; rw [Finset.sum_comm])
  --> ⊢ ∑ x ∈ range NN, ∑ y ∈ range NN, ∑ x_1 ∈ range nK, sL x_1 x * sL x_1 y * (1 * r2 m x y) = S2 m tm0_0
  refine Eq.trans ?_ (pad2 m (by omega) (by omega) _).symm
  --> ⊢ … = ∑ x ∈ range NN, ∑ y ∈ range NN, (1 * ∑ k ∈ range nK, sL k x * sL k y) * r2 m x y
  refine sc fun _ _ => sc fun _ _ => ?_
  --> x✝³ : ℕ;  x✝² : x✝³ < NN;  x✝¹ : ℕ;  x✝ : x✝¹ < NN
  --> ⊢ ∑ x ∈ range nK, sL x x✝³ * sL x x✝¹ * (1 * r2 m x✝³ x✝¹) = (1 * ∑ k ∈ range nK, sL k x✝³ * sL k x✝¹) * r2 m x✝³ x✝¹
  conv_rhs => simp only [mul_sum,sum_mul]
  --> ⊢ … = ∑ i ∈ range nK, 1 * (sL i x✝³ * sL i x✝¹) * r2 m x✝³ x✝¹
  refine sc fun _ _ => ?_
  --> x✝⁴ : x✝⁵ < NN;  x✝ : x✝¹ < nK
  --> ⊢ sL x✝¹ x✝⁵ * sL x✝¹ x✝³ * (1 * r2 m x✝⁵ x✝³) = 1 * (sL x✝¹ x✝⁵ * sL x✝¹ x✝³) * r2 m x✝⁵ x✝³
  ring
lemma gr0 (hn : nP ≤ NN) : (Σ< k nK, Σ< x NN, Σ< z NN, sL k x*sL k z*((1)*r2 m x z)) = S2 m tm0_0 := by
  simp only [mul_add,sum_add_distrib,etm0_0 m hn]
lemma etm1_0 (hn : nP ≤ NN) : (Σ< k nK, Σ< x NN, Σ< y NN, Σ< r nP, Σ< s nP, sL k x*sT k y r s*((2)*r4 m x y r s)) = S4 m tm1_0 := by
  (conv_lhs => rw [Finset.sum_comm])
  --> ⊢ ∑ y ∈ range NN, ∑ x ∈ range nK, ∑ y_1 ∈ range NN, ∑ r ∈ range nP, ∑ s ∈ range nP, sL x y * sT x y_1 r s * (2 * r4 m y y_1 r s) = S4 m tm1_0
  (conv_lhs => enter [2,_]; rw [Finset.sum_comm])
  --> ⊢ ∑ x ∈ range NN, ∑ y ∈ range NN, ∑ x_1 ∈ range nK, ∑ r ∈ range nP, ∑ s ∈ range nP, sL x_1 x * sT x_1 y r s * (2 * r4 m x y r s) = S4 m tm1_0
  (conv_lhs => enter [2,_,2,_]; rw [Finset.sum_comm])
  --> ⊢ ∑ x ∈ range NN, ∑ x_1 ∈ range NN, ∑ y ∈ range nP, ∑ x_2 ∈ range nK, ∑ s ∈ range nP, sL x_2 x * sT x_2 x_1 y s * (2 * r4 m x x_1 y s) = S4 m tm1_0
  (conv_lhs => enter [2,_,2,_,2,_]; rw [Finset.sum_comm])
  --> ⊢ ∑ x ∈ range NN, ∑ x_1 ∈ range NN, ∑ x_2 ∈ range nP, ∑ y ∈ range nP, ∑ x_3 ∈ range nK, sL x_3 x * sT x_3 x_1 x_2 y * (2 * r4 m x x_1 x_2 y) = S4 m tm1_0
  refine Eq.trans ?_ (pad4 m (by omega) (by omega) _).symm
  --> ⊢ … = ∑ x ∈ range NN, ∑ y ∈ range NN, ∑ r ∈ range nP, ∑ s ∈ range nP, (2 * ∑ k ∈ range nK, sL k x * sT k y r s) * r4 m x y r s
  refine sc fun _ _ => sc fun _ _ => sc fun _ _ => sc fun _ _ => ?_
  --> x✝⁷ : ℕ;  x✝⁶ : x✝⁷ < NN;  x✝⁵ : ℕ;  x✝⁴ : x✝⁵ < NN;  x✝³ : ℕ;  x✝² : x✝³ < nP;  x✝¹ : ℕ
  --> x✝ : x✝¹ < nP
  --> ⊢ ∑ x ∈ range nK, sL x x✝⁷ * sT x x✝⁵ x✝³ x✝¹ * (2 * r4 m x✝⁷ x✝⁵ x✝³ x✝¹) = (2 * ∑ k ∈ range nK, sL k x✝⁷ * sT k x✝⁵ x✝³ x✝¹) * r4 m x✝⁷ x✝⁵ x✝³ x✝¹
  conv_rhs => simp only [mul_sum,sum_mul]
  --> ⊢ … = ∑ i ∈ range nK, 2 * (sL i x✝⁷ * sT i x✝⁵ x✝³ x✝¹) * r4 m x✝⁷ x✝⁵ x✝³ x✝¹
  refine sc fun _ _ => ?_
  --> x✝⁸ : x✝⁹ < NN;  x✝⁴ : x✝⁵ < nP;  x✝ : x✝¹ < nK
  --> ⊢ sL x✝¹ x✝⁹ * sT x✝¹ x✝⁷ x✝⁵ x✝³ * (2 * r4 m x✝⁹ x✝⁷ x✝⁵ x✝³) = 2 * (sL x✝¹ x✝⁹ * sT x✝¹ x✝⁷ x✝⁵ x✝³) * r4 m x✝⁹ x✝⁷ x✝⁵ x✝³
  ring
lemma gr1 (hn : nP ≤ NN) : (Σ< k nK, Σ< x NN, Σ< y NN, Σ< r nP, Σ< s nP, sL k x*sT k y r s*((2)*r4 m x y r s)) = S4 m tm1_0 := by
  simp only [mul_add,sum_add_distrib,etm1_0 m hn]
lemma etm2_0 (hn : nP ≤ NN) : (Σ< k nK, Σ< p nP, Σ< q nP, sM k p*sM k q*((2)*dl p q)) = tm2_0 := by
  unfold tm2_0
  --> ⊢ … = 2 * ∑ k ∈ range nK, ∑ p ∈ range nP, sM k p * sM k p
  conv_rhs => simp only [mul_sum,sum_mul]
  --> ⊢ … = ∑ x ∈ range nK, ∑ i ∈ range nP, 2 * (sM x i * sM x i)
  refine sc fun _ _ => sc fun _ _ => ?_
  --> x✝³ : ℕ;  x✝² : x✝³ < nK;  x✝¹ : ℕ;  x✝ : x✝¹ < nP
  --> ⊢ ∑ q ∈ range nP, sM x✝³ x✝¹ * sM x✝³ q * (2 * dl x✝¹ q) = 2 * (sM x✝³ x✝¹ * sM x✝³ x✝¹)
  first | ring1 | (simp [dl, *] <;> ring1)
lemma etm2_1 (hn : nP ≤ NN) : (Σ< k nK, Σ< p nP, Σ< q nP, sM k p*sM k q*((-1)*r2 m p q)) = S2 m tm2_1 := …  -- left out, as it's much like another proof
lemma gr2 (hn : nP ≤ NN) : (Σ< k nK, Σ< p nP, Σ< q nP, sM k p*sM k q*((2)*dl p q+(-1)*r2 m p q)) = tm2_0+S2 m tm2_1 := by
  simp only [mul_add,sum_add_distrib,etm2_0 m hn,etm2_1 m hn]
lemma etm3_0 (hn : nP ≤ NN) : (Σ< k nK, Σ< p nP, Σ< y NN, Σ< r nP, Σ< s nP, sM k p*sT k y r s*((4)*dl p r*r2 m y s)) = S2 m tm3_0 := by
  (conv_lhs => enter [2,_]; rw [Finset.sum_comm])
  --> ⊢ ∑ x ∈ range nK, ∑ y ∈ range NN, ∑ x_1 ∈ range nP, ∑ r ∈ range nP, ∑ s ∈ range nP, sM x x_1 * sT x y r s * (4 * dl x_1 r * r2 m y s) = S2 m tm3_0
  (conv_lhs => rw [Finset.sum_comm])
  --> ⊢ ∑ y ∈ range NN, ∑ x ∈ range nK, … = S2 m tm3_0
  (conv_lhs => enter [2,_,2,_,2,_]; rw [Finset.sum_comm])
  --> ⊢ ∑ x ∈ range NN, ∑ x_1 ∈ range nK, ∑ x_2 ∈ range nP, ∑ y ∈ range nP, ∑ x_3 ∈ range nP, sM x_1 x_2 * sT x_1 x x_3 y * (4 * dl x_2 x_3 * r2 m x y) = S2 m tm3_0
  (conv_lhs => enter [2,_,2,_]; rw [Finset.sum_comm])
  --> ⊢ ∑ x ∈ range NN, ∑ x_1 ∈ range nK, ∑ y ∈ range nP, ∑ x_2 ∈ range nP, … = S2 m tm3_0
  (conv_lhs => enter [2,_]; rw [Finset.sum_comm])
  --> ⊢ ∑ x ∈ range NN, ∑ y ∈ range nP, ∑ x_1 ∈ range nK, … = S2 m tm3_0
  refine Eq.trans ?_ (pad2 m (by omega) (by omega) _).symm
  --> ⊢ … = ∑ x ∈ range NN, ∑ y ∈ range nP, (4 * ∑ k ∈ range nK, ∑ p ∈ range nP, sM k p * sT k x p y) * r2 m x y
  refine sc fun _ _ => sc fun _ _ => ?_
  --> x✝³ : ℕ;  x✝² : x✝³ < NN;  x✝¹ : ℕ;  x✝ : x✝¹ < nP
  --> ⊢ ∑ x ∈ range nK, ∑ x_1 ∈ range nP, ∑ x_2 ∈ range nP, sM x x_1 * sT x x✝³ x_2 x✝¹ * (4 * dl x_1 x_2 * r2 m x✝³ x✝¹) = (4 * ∑ k ∈ range nK, ∑ p ∈ range nP, sM k p * sT k x✝³ p x✝¹) * r2 m x✝³ x✝¹
  conv_rhs => simp only [mul_sum,sum_mul]
  --> ⊢ … = ∑ x ∈ range nK, ∑ i ∈ range nP, 4 * (sM x i * sT x x✝³ i x✝¹) * r2 m x✝³ x✝¹
  refine sc fun _ _ => sc fun _ _ => ?_
  --> x✝⁶ : x✝⁷ < NN;  x✝⁴ : x✝⁵ < nP;  x✝² : x✝³ < nK
  --> ⊢ ∑ x ∈ range nP, sM x✝³ x✝¹ * sT x✝³ x✝⁷ x x✝⁵ * (4 * dl x✝¹ x * r2 m x✝⁷ x✝⁵) = 4 * (sM x✝³ x✝¹ * sT x✝³ x✝⁷ x✝¹ x✝⁵) * r2 m x✝⁷ x✝⁵
  first | ring1 | (simp [dl, *] <;> ring1)
lemma etm3_1 (hn : nP ≤ NN) : (Σ< k nK, Σ< p nP, Σ< y NN, Σ< r nP, Σ< s nP, sM k p*sT k y r s*((-2)*dl p s*r2 m y r)) = S2 m tm3_1 := …  -- left out, as it's much like another proof
lemma etm3_2 (hn : nP ≤ NN) : (Σ< k nK, Σ< p nP, Σ< y NN, Σ< r nP, Σ< s nP, sM k p*sT k y r s*((-2)*r4 m p y r s)) = S4 m tm3_2 := …  -- left out, as it's much like another proof
lemma gr3 (hn : nP ≤ NN) : (Σ< k nK, Σ< p nP, Σ< y NN, Σ< r nP, Σ< s nP, sM k p*sT k y r s*((4)*dl p r*r2 m y s+(-2)*dl p s*r2 m y r+(-2)*r4 m p y r s)) = S2 m tm3_0+S2 m tm3_1+S4 m tm3_2 := by
  simp only [mul_add,sum_add_distrib,etm3_0 m hn,etm3_1 m hn,etm3_2 m hn]
lemma etm4_0 (hn : nP ≤ NN) : (Σ< k nK, Σ< y NN, Σ< r nP, Σ< s nP, Σ< z NN, Σ< u nP, Σ< v nP, sT k y r s*sT k z u v*((1)*dl y z*r4 m r s u v)) = S4 m tm4_0 := by
  (conv_lhs => enter [2,_]; rw [Finset.sum_comm])
  --> ⊢ ∑ x ∈ range nK, ∑ y ∈ range nP, ∑ x_1 ∈ range NN, ∑ s ∈ range nP, ∑ z ∈ range NN, ∑ u ∈ range nP, ∑ v ∈ range nP, sT x x_1 y s * sT x z u v * (1 * dl x_1 z * r4 m y s u v) = S4 m tm4_0
  (conv_lhs => rw [Finset.sum_comm])
  --> ⊢ ∑ y ∈ range nP, ∑ x ∈ range nK, … = S4 m tm4_0
  (conv_lhs => enter [2,_,2,_]; rw [Finset.sum_comm])
  --> ⊢ ∑ x ∈ range nP, ∑ x_1 ∈ range nK, ∑ y ∈ range nP, ∑ x_2 ∈ range NN, ∑ z ∈ range NN, ∑ u ∈ range nP, ∑ v ∈ range nP, sT x_1 x_2 x y * sT x_1 z u v * (1 * dl x_2 z * r4 m x y u v) = S4 m tm4_0
  (conv_lhs => enter [2,_]; rw [Finset.sum_comm])
  --> ⊢ ∑ x ∈ range nP, ∑ y ∈ range nP, ∑ x_1 ∈ range nK, … = S4 m tm4_0
  (conv_lhs => enter [2,_,2,_,2,_,2,_]; rw [Finset.sum_comm])
  --> ⊢ ∑ x ∈ range nP, ∑ x_1 ∈ range nP, ∑ x_2 ∈ range nK, ∑ x_3 ∈ range NN, ∑ y ∈ range nP, ∑ x_4 ∈ range NN, ∑ v ∈ range nP, sT x_2 x_3 x x_1 * sT x_2 x_4 y v * (1 * dl x_3 x_4 * r4 m x x_1 y v) = S4 m tm4_0
  (conv_lhs => enter [2,_,2,_,2,_]; rw [Finset.sum_comm])
  --> ⊢ ∑ x ∈ range nP, ∑ x_1 ∈ range nP, ∑ x_2 ∈ range nK, ∑ y ∈ range nP, ∑ x_3 ∈ range NN, … = S4 m tm4_0
  (conv_lhs => enter [2,_,2,_]; rw [Finset.sum_comm])
  --> ⊢ ∑ x ∈ range nP, ∑ x_1 ∈ range nP, ∑ y ∈ range nP, ∑ x_2 ∈ range nK, … = S4 m tm4_0
  (conv_lhs => enter [2,_,2,_,2,_,2,_,2,_]; rw [Finset.sum_comm])
  --> ⊢ ∑ x ∈ range nP, ∑ x_1 ∈ range nP, ∑ x_2 ∈ range nP, ∑ x_3 ∈ range nK, ∑ x_4 ∈ range NN, ∑ y ∈ range nP, ∑ x_5 ∈ range NN, sT x_3 x_4 x x_1 * sT x_3 x_5 x_2 y * (1 * dl x_4 x_5 * r4 m x x_1 x_2 y) = S4 m tm4_0
  (conv_lhs => enter [2,_,2,_,2,_,2,_]; rw [Finset.sum_comm])
  --> ⊢ ∑ x ∈ range nP, ∑ x_1 ∈ range nP, ∑ x_2 ∈ range nP, ∑ x_3 ∈ range nK, ∑ y ∈ range nP, ∑ x_4 ∈ range NN, … = S4 m tm4_0
  (conv_lhs => enter [2,_,2,_,2,_]; rw [Finset.sum_comm])
  --> ⊢ ∑ x ∈ range nP, ∑ x_1 ∈ range nP, ∑ x_2 ∈ range nP, ∑ y ∈ range nP, ∑ x_3 ∈ range nK, … = S4 m tm4_0
  refine Eq.trans ?_ (pad4 m (by omega) (by omega) _).symm
  --> ⊢ … = ∑ x ∈ range nP, ∑ y ∈ range nP, ∑ r ∈ range nP, ∑ s ∈ range nP, (1 * ∑ k ∈ range nK, ∑ y_1 ∈ range NN, sT k y_1 x y * sT k y_1 r s) * r4 m x y r s
  refine sc fun _ _ => sc fun _ _ => sc fun _ _ => sc fun _ _ => ?_
  --> x✝⁷ : ℕ;  x✝⁶ : x✝⁷ < nP;  x✝⁵ : ℕ;  x✝⁴ : x✝⁵ < nP;  x✝³ : ℕ;  x✝² : x✝³ < nP;  x✝¹ : ℕ
  --> x✝ : x✝¹ < nP
  --> ⊢ ∑ x ∈ range nK, ∑ x_1 ∈ range NN, ∑ x_2 ∈ range NN, sT x x_1 x✝⁷ x✝⁵ * sT x x_2 x✝³ x✝¹ * (1 * dl x_1 x_2 * r4 m x✝⁷ x✝⁵ x✝³ x✝¹) = (1 * ∑ k ∈ range nK, ∑ y ∈ range NN, sT k y x✝⁷ x✝⁵ * sT k y x✝³ x✝¹) * r4 m x✝⁷ x✝⁵ x✝³ x✝¹
  conv_rhs => simp only [mul_sum,sum_mul]
  --> ⊢ … = ∑ x ∈ range nK, ∑ i ∈ range NN, 1 * (sT x i x✝⁷ x✝⁵ * sT x i x✝³ x✝¹) * r4 m x✝⁷ x✝⁵ x✝³ x✝¹
  refine sc fun _ _ => sc fun _ _ => ?_
  --> x✝¹⁰ : x✝¹¹ < nP;  x✝⁸ : x✝⁹ < nP;  x✝² : x✝³ < nK;  x✝ : x✝¹ < NN
  --> ⊢ ∑ x ∈ range NN, sT x✝³ x✝¹ x✝¹¹ x✝⁹ * sT x✝³ x x✝⁷ x✝⁵ * (1 * dl x✝¹ x * r4 m x✝¹¹ x✝⁹ x✝⁷ x✝⁵) = 1 * (sT x✝³ x✝¹ x✝¹¹ x✝⁹ * sT x✝³ x✝¹ x✝⁷ x✝⁵) * r4 m x✝¹¹ x✝⁹ x✝⁷ x✝⁵
  first | ring1 | (simp [dl, *] <;> ring1)
lemma gr4 (hn : nP ≤ NN) : (Σ< k nK, Σ< y NN, Σ< r nP, Σ< s nP, Σ< z NN, Σ< u nP, Σ< v nP, sT k y r s*sT k z u v*((1)*dl y z*r4 m r s u v)) = S4 m tm4_0 := by
  simp only [mul_add,sum_add_distrib,etm4_0 m hn]
lemma etm5_0 (hn : nP ≤ NN) : (Σ< k nK, Σ< y nP, Σ< r nP, Σ< s nP, Σ< z NN, Σ< u nP, Σ< v nP, sT k y r s*sF k z u v*((2)*dl r u*dl s v*r2 m z y)) = S2 m tm5_0 := by
  (conv_lhs => enter [2,_,2,_,2,_]; rw [Finset.sum_comm])
  --> ⊢ ∑ x ∈ range nK, ∑ x_1 ∈ range nP, ∑ x_2 ∈ range nP, ∑ y ∈ range NN, ∑ x_3 ∈ range nP, ∑ u ∈ range nP, ∑ v ∈ range nP, sT x x_1 x_2 x_3 * sF x y u v * (2 * dl x_2 u * dl x_3 v * r2 m y x_1) = S2 m tm5_0
  (conv_lhs => enter [2,_,2,_]; rw [Finset.sum_comm])
  --> ⊢ ∑ x ∈ range nK, ∑ x_1 ∈ range nP, ∑ y ∈ range NN, ∑ x_2 ∈ range nP, … = S2 m tm5_0
  (conv_lhs => enter [2,_]; rw [Finset.sum_comm])
  --> ⊢ ∑ x ∈ range nK, ∑ y ∈ range NN, ∑ x_1 ∈ range nP, … = S2 m tm5_0
  (conv_lhs => rw [Finset.sum_comm])
  --> ⊢ ∑ y ∈ range NN, ∑ x ∈ range nK, … = S2 m tm5_0
  (conv_lhs => enter [2,_]; rw [Finset.sum_comm])
  --> ⊢ ∑ x ∈ range NN, ∑ y ∈ range nP, ∑ x_1 ∈ range nK, ∑ x_2 ∈ range nP, ∑ x_3 ∈ range nP, ∑ u ∈ range nP, ∑ v ∈ range nP, sT x_1 y x_2 x_3 * sF x_1 x u v * (2 * dl x_2 u * dl x_3 v * r2 m x y) = S2 m tm5_0
  refine Eq.trans ?_ (pad2 m (by omega) (by omega) _).symm
  --> ⊢ … = ∑ x ∈ range NN, ∑ y ∈ range nP, (2 * ∑ k ∈ range nK, ∑ r ∈ range nP, ∑ s ∈ range nP, sT k y r s * sF k x r s) * r2 m x y
  refine sc fun _ _ => sc fun _ _ => ?_
  --> x✝³ : ℕ;  x✝² : x✝³ < NN;  x✝¹ : ℕ;  x✝ : x✝¹ < nP
  --> ⊢ ∑ x ∈ range nK, ∑ x_1 ∈ range nP, ∑ x_2 ∈ range nP, ∑ u ∈ range nP, ∑ v ∈ range nP, sT x x✝¹ x_1 x_2 * sF x x✝³ u v * (2 * dl x_1 u * dl x_2 v * r2 m x✝³ x✝¹) = (2 * ∑ k ∈ range nK, ∑ r ∈ range nP, ∑ s ∈ range nP, sT k x✝¹ r s * sF k x✝³ r s) * r2 m x✝³ x✝¹
  conv_rhs => simp only [mul_sum,sum_mul]
  --> ⊢ … = ∑ x ∈ range nK, ∑ x_1 ∈ range nP, ∑ i ∈ range nP, 2 * (sT x x✝¹ x_1 i * sF x x✝³ x_1 i) * r2 m x✝³ x✝¹
  refine sc fun _ _ => sc fun _ _ => sc fun _ _ => ?_
  --> x✝⁸ : x✝⁹ < NN;  x✝⁶ : x✝⁷ < nP;  x✝⁴ : x✝⁵ < nK;  x✝² : x✝³ < nP
  --> ⊢ ∑ u ∈ range nP, ∑ v ∈ range nP, sT x✝⁵ x✝⁷ x✝³ x✝¹ * sF x✝⁵ x✝⁹ u v * (2 * dl x✝³ u * dl x✝¹ v * r2 m x✝⁹ x✝⁷) = 2 * (sT x✝⁵ x✝⁷ x✝³ x✝¹ * sF x✝⁵ x✝⁹ x✝³ x✝¹) * r2 m x✝⁹ x✝⁷
  first | ring1 | (simp [dl, *] <;> ring1)
lemma etm5_1 (hn : nP ≤ NN) : (Σ< k nK, Σ< y nP, Σ< r nP, Σ< s nP, Σ< z NN, Σ< u nP, Σ< v nP, sT k y r s*sF k z u v*((-1)*dl s u*dl r v*r2 m z y)) = S2 m tm5_1 := …  -- left out, as it's much like another proof
lemma etm5_2 (hn : nP ≤ NN) : (Σ< k nK, Σ< y nP, Σ< r nP, Σ< s nP, Σ< z NN, Σ< u nP, Σ< v nP, sT k y r s*sF k z u v*((2)*dl r u*r4 m z s v y)) = S4 m tm5_2 := …  -- left out, as it's much like another proof
lemma etm5_3 (hn : nP ≤ NN) : (Σ< k nK, Σ< y nP, Σ< r nP, Σ< s nP, Σ< z NN, Σ< u nP, Σ< v nP, sT k y r s*sF k z u v*((-1)*dl s v*r4 m z r y u)) = S4 m tm5_3 := …  -- left out, as it's much like another proof
lemma etm5_4 (hn : nP ≤ NN) : (Σ< k nK, Σ< y nP, Σ< r nP, Σ< s nP, Σ< z NN, Σ< u nP, Σ< v nP, sT k y r s*sF k z u v*((-1)*dl s u*r4 m z r v y)) = S4 m tm5_4 := …  -- left out, as it's much like another proof
lemma etm5_5 (hn : nP ≤ NN) : (Σ< k nK, Σ< y nP, Σ< r nP, Σ< s nP, Σ< z NN, Σ< u nP, Σ< v nP, sT k y r s*sF k z u v*((-1)*dl r v*r4 m z s u y)) = S4 m tm5_5 := …  -- left out, as it's much like another proof
lemma gr5 (hn : nP ≤ NN) : (Σ< k nK, Σ< y nP, Σ< r nP, Σ< s nP, Σ< z NN, Σ< u nP, Σ< v nP, sT k y r s*sF k z u v*((2)*dl r u*dl s v*r2 m z y+(-1)*dl s u*dl r v*r2 m z y+(2)*dl r u*r4 m z s v y+(-1)*dl s v*r4 m z r y u+(-1)*dl s u*r4 m z r v y+(-1)*dl r v*r4 m z s u y)) = S2 m tm5_0+S2 m tm5_1+S4 m tm5_2+S4 m tm5_3+S4 m tm5_4+S4 m tm5_5 := by
  simp only [mul_add,sum_add_distrib,etm5_0 m hn,etm5_1 m hn,etm5_2 m hn,etm5_3 m hn,etm5_4 m hn,etm5_5 m hn]
lemma etm6_0 (hn : nP ≤ NN) : (Σ< k nK, Σ< y NN, Σ< r nP, Σ< s nP, Σ< z NN, Σ< u nP, Σ< v nP, sE k y r s*sQ k z u v*((1)*dl r u*dl s v*r2 m z y)) = S2 m tm6_0 := …  -- left out, as it's much like another proof
lemma gr6 (hn : nP ≤ NN) : (Σ< k nK, Σ< y NN, Σ< r nP, Σ< s nP, Σ< z NN, Σ< u nP, Σ< v nP, sE k y r s*sQ k z u v*((1)*dl r u*dl s v*r2 m z y)) = S2 m tm6_0 := by
  simp only [mul_add,sum_add_distrib,etm6_0 m hn]
lemma etm7_0 (hn : nP ≤ NN) : (Σ< l nG, Σ< q nP, Σ< p nP, Σ< s nP, Σ< r nP, sS l p q*sS l r s*((1)*dl p r*r2 m s q)) = S2 m tm7_0 := by
  (conv_lhs => enter [2,_,2,_]; rw [Finset.sum_comm])
  --> ⊢ ∑ x ∈ range nG, ∑ x_1 ∈ range nP, ∑ y ∈ range nP, ∑ x_2 ∈ range nP, ∑ r ∈ range nP, sS x x_2 x_1 * sS x r y * (1 * dl x_2 r * r2 m y x_1) = S2 m tm7_0
  (conv_lhs => enter [2,_]; rw [Finset.sum_comm])
  --> ⊢ ∑ x ∈ range nG, ∑ y ∈ range nP, ∑ x_1 ∈ range nP, … = S2 m tm7_0
  (conv_lhs => rw [Finset.sum_comm])
  --> ⊢ ∑ y ∈ range nP, ∑ x ∈ range nG, … = S2 m tm7_0
  (conv_lhs => enter [2,_]; rw [Finset.sum_comm])
  --> ⊢ ∑ x ∈ range nP, ∑ y ∈ range nP, ∑ x_1 ∈ range nG, ∑ x_2 ∈ range nP, ∑ r ∈ range nP, sS x_1 x_2 y * sS x_1 r x * (1 * dl x_2 r * r2 m x y) = S2 m tm7_0
  refine Eq.trans ?_ (pad2 m (by omega) (by omega) _).symm
  --> ⊢ … = ∑ x ∈ range nP, ∑ y ∈ range nP, (1 * ∑ l ∈ range nG, ∑ p ∈ range nP, sS l p y * sS l p x) * r2 m x y
  refine sc fun _ _ => sc fun _ _ => ?_
  --> x✝³ : ℕ;  x✝² : x✝³ < nP;  x✝¹ : ℕ;  x✝ : x✝¹ < nP
  --> ⊢ ∑ x ∈ range nG, ∑ x_1 ∈ range nP, ∑ r ∈ range nP, sS x x_1 x✝¹ * sS x r x✝³ * (1 * dl x_1 r * r2 m x✝³ x✝¹) = (1 * ∑ l ∈ range nG, ∑ p ∈ range nP, sS l p x✝¹ * sS l p x✝³) * r2 m x✝³ x✝¹
  conv_rhs => simp only [mul_sum,sum_mul]
  --> ⊢ … = ∑ x ∈ range nG, ∑ i ∈ range nP, 1 * (sS x i x✝¹ * sS x i x✝³) * r2 m x✝³ x✝¹
  refine sc fun _ _ => sc fun _ _ => ?_
  --> x✝⁶ : x✝⁷ < nP;  x✝⁴ : x✝⁵ < nP;  x✝² : x✝³ < nG
  --> ⊢ ∑ r ∈ range nP, sS x✝³ x✝¹ x✝⁵ * sS x✝³ r x✝⁷ * (1 * dl x✝¹ r * r2 m x✝⁷ x✝⁵) = 1 * (sS x✝³ x✝¹ x✝⁵ * sS x✝³ x✝¹ x✝⁷) * r2 m x✝⁷ x✝⁵
  first | ring1 | (simp [dl, *] <;> ring1)
lemma etm7_1 (hn : nP ≤ NN) : (Σ< l nG, Σ< q nP, Σ< p nP, Σ< s nP, Σ< r nP, sS l p q*sS l r s*((1)*r4 m s p r q)) = S4 m tm7_1 := …  -- left out, as it's much like another proof
lemma gr7 (hn : nP ≤ NN) : (Σ< l nG, Σ< q nP, Σ< p nP, Σ< s nP, Σ< r nP, sS l p q*sS l r s*((1)*dl p r*r2 m s q+(1)*r4 m s p r q)) = S2 m tm7_0+S4 m tm7_1 := by
  simp only [mul_add,sum_add_distrib,etm7_0 m hn,etm7_1 m hn]
lemma etm8_0 (hn : nP ≤ NN) : (Σ< l nG, Σ< q nP, Σ< p nP, s0 l*sS l p q*((-2)*r2 m p q)) = S2 m tm8_0 := …  -- left out, as it's much like another proof
lemma gr8 (hn : nP ≤ NN) : (Σ< l nG, Σ< q nP, Σ< p nP, s0 l*sS l p q*((-2)*r2 m p q)) = S2 m tm8_0 := by
  simp only [mul_add,sum_add_distrib,etm8_0 m hn]
lemma etm9_0 (hn : nP ≤ NN) : (Σ< l nG, s0 l*s0 l*((1))) = tm9_0 := by
  unfold tm9_0
  --> ⊢ ∑ l ∈ range nG, s0 l * s0 l * 1 = 1 * ∑ l ∈ range nG, s0 l * s0 l
  conv_rhs => simp only [mul_sum,sum_mul]
  --> ⊢ ∑ l ∈ range nG, s0 l * s0 l * 1 = ∑ i ∈ range nG, 1 * (s0 i * s0 i)
  refine sc fun _ _ => ?_
  --> x✝¹ : ℕ;  x✝ : x✝¹ < nG  ⊢ s0 x✝¹ * s0 x✝¹ * 1 = 1 * (s0 x✝¹ * s0 x✝¹)
  ring
lemma gr9 (hn : nP ≤ NN) : (Σ< l nG, s0 l*s0 l*((1))) = tm9_0 := by
  simp only [mul_add,sum_add_distrib,etm9_0 m hn]
lemma etm10_0 (hn : nP ≤ NN) : (Σ< l nG, Σ< q nP, Σ< p nP, Σ< s nP, Σ< r nP, s3 l p q*s3 l r s*((3/2)*dl p r*r2 m s q)) = S2 m tm10_0 := …  -- left out, as it's much like another proof
lemma etm10_1 (hn : nP ≤ NN) : (Σ< l nG, Σ< q nP, Σ< p nP, Σ< s nP, Σ< r nP, s3 l p q*s3 l r s*((-1)*r4 m s p q r)) = S4 m tm10_1 := …  -- left out, as it's much like another proof
lemma etm10_2 (hn : nP ≤ NN) : (Σ< l nG, Σ< q nP, Σ< p nP, Σ< s nP, Σ< r nP, s3 l p q*s3 l r s*((-1/2)*r4 m s p r q)) = S4 m tm10_2 := …  -- left out, as it's much like another proof
lemma gr10 (hn : nP ≤ NN) : (Σ< l nG, Σ< q nP, Σ< p nP, Σ< s nP, Σ< r nP, s3 l p q*s3 l r s*((3/2)*dl p r*r2 m s q+(-1)*r4 m s p q r+(-1/2)*r4 m s p r q)) = S2 m tm10_0+S4 m tm10_1+S4 m tm10_2 := by
  simp only [mul_add,sum_add_distrib,etm10_0 m hn,etm10_1 m hn,etm10_2 m hn]
lemma sos (h : So.Facts) : 0 ≤ S4 m cf4+S2 m cf2+cf0 := by
  obtain ⟨hn,hp,hs,-⟩ := h
  --> hn : nP ≤ NN;  hp : ∀ a < nP, 0 < sI a;  hs : ∑ a ∈ range nP, 1 / sI a ≤ 1
  have a := sum_nonneg fun k (_ : k ∈ range nK) => t2 m hn hp hs k
  have b := sum_nonneg fun k (_ : k ∈ range nG) => gc m k
  --> b : 0 ≤ ∑ i ∈ range nG, (∑ q ∈ range nP, ∑ p ∈ range nP, ∑ s ∈ range nP, ∑ r ∈ range nP, sS i p q * sS i r s * KS m q p s r + ∑ q ∈ range nP, ∑ p ∈ range nP, s0 i * sS i p q * (-2 * r2 m p q) + s0 i * s0 i * 1 + ∑ q ∈ range nP, ∑ p ∈ range nP, ∑ s ∈ range nP, ∑ r ∈ range nP, s3 i p q * s3 i r s * KT m q p s r)
  simp only [sum_add_distrib] at a b
  --> b : 0 ≤ ∑ x ∈ range nG, ∑ q ∈ range nP, ∑ p ∈ range nP, ∑ s ∈ range nP, ∑ r ∈ range nP, sS x p q * sS x r s * KS m q p s r + ∑ x ∈ range nG, ∑ q ∈ range nP, ∑ p ∈ range nP, s0 x * sS x p q * (-2 * r2 m p q) + ∑ x ∈ range nG, s0 x * s0 x * 1 + ∑ x ∈ range nG, ∑ q ∈ range nP, ∑ p ∈ range nP, ∑ s ∈ range nP, ∑ r ∈ range nP, s3 x p q * s3 x r s * KT m q p s r
  simp only [Kq,KS,KT,Q6] at a b
  --> b : 0 ≤ ∑ x ∈ range nG, ∑ q ∈ range nP, ∑ p ∈ range nP, ∑ s ∈ range nP, ∑ r ∈ range nP, sS x p q * sS x r s * (1 * dl p r * r2 m s q + 1 * r4 m s p r q) + … + ∑ x ∈ range nG, s0 x * s0 x * 1 + ∑ x ∈ range nG, ∑ q ∈ range nP, ∑ p ∈ range nP, ∑ s ∈ range nP, ∑ r ∈ range nP, s3 x p q * s3 x r s * (3 / 2 * dl p r * r2 m s q + -1 * r4 m s p q r + -1 / 2 * r4 m s p r q)
  unfold S4 S2 cf4 cf2 cf0
  simp only [add_mul,sum_add_distrib]
  have h0 := gr0 m hn
  --> h0 : ∑ k ∈ range nK, ∑ x ∈ range NN, ∑ z ∈ range NN, sL k x * sL k z * (1 * r2 m x z) = S2 m tm0_0
  --> ⊢ (long)
  have h1 := gr1 m hn
  --> h1 : ∑ k ∈ range nK, ∑ x ∈ range NN, ∑ y ∈ range NN, ∑ r ∈ range nP, ∑ s ∈ range nP, sL k x * sT k y r s * (2 * r4 m x y r s) = S4 m tm1_0
  --> ⊢ (long)
  have h2 := gr2 m hn
  --> h2 : ∑ k ∈ range nK, ∑ p ∈ range nP, ∑ q ∈ range nP, sM k p * sM k q * (2 * dl p q + -1 * r2 m p q) = tm2_0 + S2 m tm2_1
  --> ⊢ (long)
  have h3 := gr3 m hn
  --> h3 : ∑ k ∈ range nK, ∑ p ∈ range nP, ∑ y ∈ range NN, ∑ r ∈ range nP, ∑ s ∈ range nP, sM k p * sT k y r s * (4 * dl p r * r2 m y s + -2 * dl p s * r2 m y r + -2 * r4 m p y r s) = S2 m tm3_0 + S2 m tm3_1 + S4 m tm3_2
  --> ⊢ (long)
  have h4 := gr4 m hn
  --> h4 : ∑ k ∈ range nK, ∑ y ∈ range NN, ∑ r ∈ range nP, ∑ s ∈ range nP, ∑ z ∈ range NN, ∑ u ∈ range nP, ∑ v ∈ range nP, sT k y r s * sT k z u v * (1 * dl y z * r4 m r s u v) = S4 m tm4_0
  --> ⊢ (long)
  have h5 := gr5 m hn
  --> h5 : ∑ k ∈ range nK, ∑ y ∈ range nP, ∑ r ∈ range nP, ∑ s ∈ range nP, ∑ z ∈ range NN, ∑ u ∈ range nP, ∑ v ∈ range nP, sT k y r s * sF k z u v * (2 * dl r u * dl s v * r2 m z y + -1 * dl s u * dl r v * r2 m z y + 2 * dl r u * r4 m z s v y + -1 * dl s v * r4 m z r y u + -1 * dl s u * r4 m z r v y + -1 * dl r v * r4 m z s u y) = S2 m tm5_0 + S2 m tm5_1 + S4 m tm5_2 + S4 m tm5_3 + S4 m tm5_4 + S4 m tm5_5
  --> ⊢ (long)
  have h6 := gr6 m hn
  --> h6 : ∑ k ∈ range nK, ∑ y ∈ range NN, ∑ r ∈ range nP, ∑ s ∈ range nP, ∑ z ∈ range NN, ∑ u ∈ range nP, ∑ v ∈ range nP, sE k y r s * sQ k z u v * (1 * dl r u * dl s v * r2 m z y) = S2 m tm6_0
  --> ⊢ (long)
  have h7 := gr7 m hn
  --> h7 : ∑ l ∈ range nG, ∑ q ∈ range nP, ∑ p ∈ range nP, ∑ s ∈ range nP, ∑ r ∈ range nP, sS l p q * sS l r s * (1 * dl p r * r2 m s q + 1 * r4 m s p r q) = S2 m tm7_0 + S4 m tm7_1
  --> ⊢ (long)
  have h8 := gr8 m hn
  --> h8 : ∑ l ∈ range nG, ∑ q ∈ range nP, ∑ p ∈ range nP, s0 l * sS l p q * (-2 * r2 m p q) = S2 m tm8_0
  --> ⊢ (long)
  have h9 := gr9 m hn
  --> h9 : ∑ l ∈ range nG, s0 l * s0 l * 1 = tm9_0  ⊢ (long)
  have h10 := gr10 m hn
  --> h10 : ∑ l ∈ range nG, ∑ q ∈ range nP, ∑ p ∈ range nP, ∑ s ∈ range nP, ∑ r ∈ range nP, s3 l p q * s3 l r s * (3 / 2 * dl p r * r2 m s q + -1 * r4 m s p q r + -1 / 2 * r4 m s p r q) = S2 m tm10_0 + S4 m tm10_1 + S4 m tm10_2
  --> ⊢ (long)
  simp only [S4,S2] at h0 h1 h2 h3 h4 h5 h6 h7 h8 h9 h10
  --> h0 : … = ∑ x ∈ range NN, ∑ y ∈ range NN, tm0_0 x y * r2 m x y
  --> h1 : … = ∑ x ∈ range NN, ∑ y ∈ range NN, ∑ r ∈ range nP, ∑ s ∈ range nP, tm1_0 x y r s * r4 m x y r s
  --> h2 : … = tm2_0 + ∑ x ∈ range NN, ∑ y ∈ range NN, tm2_1 x y * r2 m x y
  --> h3 : … = ∑ x ∈ range NN, ∑ y ∈ range NN, tm3_0 x y * r2 m x y + ∑ x ∈ range NN, ∑ y ∈ range NN, tm3_1 x y * r2 m x y + ∑ x ∈ range NN, ∑ y ∈ range NN, ∑ r ∈ range nP, ∑ s ∈ range nP, tm3_2 x y r s * r4 m x y r s
  --> h4 : … = ∑ x ∈ range NN, ∑ y ∈ range NN, ∑ r ∈ range nP, ∑ s ∈ range nP, tm4_0 x y r s * r4 m x y r s
  --> h6 : … = ∑ x ∈ range NN, ∑ y ∈ range NN, tm6_0 x y * r2 m x y
  --> h7 : … = ∑ x ∈ range NN, ∑ y ∈ range NN, tm7_0 x y * r2 m x y + ∑ x ∈ range NN, ∑ y ∈ range NN, ∑ r ∈ range nP, ∑ s ∈ range nP, tm7_1 x y r s * r4 m x y r s
  --> h8 : … = ∑ x ∈ range NN, ∑ y ∈ range NN, tm8_0 x y * r2 m x y
  --> h10 : … = ∑ x ∈ range NN, ∑ y ∈ range NN, tm10_0 x y * r2 m x y + ∑ x ∈ range NN, ∑ y ∈ range NN, ∑ r ∈ range nP, ∑ s ∈ range nP, tm10_1 x y r s * r4 m x y r s + ∑ x ∈ range NN, ∑ y ∈ range NN, ∑ r ∈ range nP, ∑ s ∈ range nP, tm10_2 x y r s * r4 m x y r s
  --> ⊢ (long)
  linarith
end My
end
end

-- Module Ba
def Ba.Facts : Prop :=
  (∀ «i» : ℕ, «i» < Numerics.«NN» → (∀ «j» : ℕ, «j» < («i» + (1 : ℕ)) → (((Numerics.«pI» ((Numerics.«off» «i») + «j»)) = «i») ∧ ((Numerics.«pJ» ((Numerics.«off» «i») + «j»)) = «j»)))) ∧
  (∀ «k» : ℕ, «k» < (13 : ℕ) → ((0 : ℝ) ≤ (Numerics.«uC» «k»))) ∧
  True
section
noncomputable section
namespace My
open QM Numerics Finset MeasureTheory Filter Topology
set_option maxHeartbeats 1000000
def UU (r : ℝ) := Σ< k 13, uU k*Real.exp (-uC k*r^2)
lemma gW {a : ℝ} (h : 0 ≤ a) {N} (i j : Fin N) : Slow fun y : Config N => Real.exp (-a*‖y i-y j‖^2) :=
  ⟨by fun_prop,by first | refine ⟨0,1,fun y => ?_⟩; simp; positivity | refine ⟨1,0,fun y => ?_⟩; simp; positivity⟩
def te (f h : Space → ℝ) (y : Config 2) := f (y 0)*h (y 1)
lemma teT {f h} (a : Trial f) (b : Trial h) : Trial (te f h) := by
  have := Trial.prod (u := ![f,h]) (fun i => by fin_cases i <;> assumption)
  unfold te; simpa using this
def UI (f h : Config 2 → ℝ) := ∫ y, UU ‖y 0-y 1‖*(f y*h y)
lemma UW (h : Ba.Facts) : Weight fun y : Config 2 => UU ‖y 0-y 1‖ := Weight.sum _ fun k hk => (gW (h.2.1 k (mem_range.1 hk)) 0 1).weight.const_mul _
def U4 (i j k l : ℕ) := UI (te (bs i) (bs k)) (te (bs j) (bs l))
lemma U41 (i j k l) : U4 i j k l = U4 j i k l := by simp only [U4,UI,te]; congr 1; ext y; /-> y : Config 2  ⊢ UU ‖y 0 - y 1‖ * (bs i (y 0) * bs k (y 1) * (bs j (y 0) * bs l (y 1))) = UU ‖y 0 - y 1‖ * (bs j (y 0) * bs k (y 1) * (bs i (y 0) * bs l (y 1))) -/ ring
lemma U42 (i j k l) : U4 i j k l = U4 i j l k := by simp only [U4,UI,te]; congr 1; ext y; /-> y : Config 2  ⊢ UU ‖y 0 - y 1‖ * (bs i (y 0) * bs k (y 1) * (bs j (y 0) * bs l (y 1))) = UU ‖y 0 - y 1‖ * (bs i (y 0) * bs l (y 1) * (bs j (y 0) * bs k (y 1))) -/ ring
lemma c2 (F : Space → Space → ℝ) : ∫ y : Config 2, F (y 0) (y 1) = ∫ p : Space × Space, F p.1 p.2 :=
  (volume_preserving_finTwoArrow Space).integral_comp' fun p => F p.1 p.2
lemma c2' (F : Space → Space → ℝ) (h : Integrable fun y : Config 2 => F (y 0) (y 1)) : ∫ y : Config 2, F (y 0) (y 1) = ∫ x, ∫ y, F x y :=
  (c2 F).trans (integral_prod _ (((volume_preserving_finTwoArrow Space).integrable_comp_emb (MeasurableEquiv.measurableEmbedding _)).1 h))
lemma U43 (i j k l) : U4 i j k l = U4 k l i j := by
  have e i j k l : U4 i j k l = _ := c2 fun x y => UU ‖x-y‖*(bs i x*bs k y*(bs j x*bs l y))
  --> e : ∀ (i j k l : ℕ), U4 i j k l = ∫ (p : Space × Space), UU ‖p.1 - p.2‖ * (bs i p.1 * bs k p.2 * (bs j p.1 * bs l p.2))
  rw [e,e]; refine (integral_prod_swap _).symm.trans ?_
  --> ⊢ ∫ (z : Space × Space), UU ‖z.swap.1 - z.swap.2‖ * (bs i z.swap.1 * bs k z.swap.2 * (bs j z.swap.1 * bs l z.swap.2)) ∂volume.prod volume = ∫ (p : Space × Space), UU ‖p.1 - p.2‖ * (bs k p.1 * bs i p.2 * (bs l p.1 * bs j p.2))
  congr 1; ext p; simp only [Prod.swap,norm_sub_rev p.2]; /-> p : Space × Space  ⊢ UU ‖p.1 - p.2‖ * (bs i p.2 * bs k p.1 * (bs j p.2 * bs l p.1)) = … -/ ring
lemma gauss2 {a b c : ℝ} (X Y) (ha : 0<a) (hb : 0<b) (hc : 0 ≤ c) : ∫ x, G a X x*∫ y, G b Y y*Real.exp (-c*‖x-y‖^2) = ov a (b*c/(b+c)) (dd X Y)*√(Real.pi/(b+c))^3 := by
  rw [← Gov (by positivity),← integral_mul_const]; congr 1; ext x
  --> x : Space  ⊢ … = G a X x * G (b * c / (b + c)) Y x * √(Real.pi / (b + c)) ^ 3
  obtain ⟨Z,rfl⟩ : ∃ Z, pt Z = x := ⟨fun k => pick k (x 0) (x 1) (x 2),by ext k; /-> k : Fin 3  ⊢ (pt fun k => pick k (x.ofLp 0) (x.ofLp 1) (x.ofLp 2)).ofLp k = x.ofLp k -/ fin_cases k <;> rfl⟩
  --> ⊢ G a X (pt Z) * ∫ (y : Space), G b Y y * Real.exp (-c * ‖pt Z - y‖ ^ 2) = G a X (pt Z) * G (b * c / (b + c)) Y (pt Z) * √(Real.pi / (b + c)) ^ 3
  simp only [norm_sub_rev (pt Z)]; rw [mul_assoc]; congr 1
  --> ⊢ ∫ (y : Space), G b Y y * Real.exp (-c * ‖y - pt Z‖ ^ 2) = G (b * c / (b + c)) Y (pt Z) * √(Real.pi / (b + c)) ^ 3
  refine (Gov (Y:=Z) (by positivity)).trans ?_
  --> ⊢ ov b c (dd Y Z) = G (b * c / (b + c)) Y (pt Z) * √(Real.pi / (b + c)) ^ 3
  rw [G,norm_sub_rev,nsq,dde]; /-> ⊢ ov b c ((Y 0 - Z 0) ^ 2 + (Y 1 - Z 1) ^ 2 + (Y 2 - Z 2) ^ 2) = Real.exp (-(b * c / (b + c)) * (((pt Y).ofLp 0 - Z 0) ^ 2 + ((pt Y).ofLp 1 - Z 1) ^ 2 + ((pt Y).ofLp 2 - Z 2) ^ 2)) * √(Real.pi / (b + c)) ^ 3 -/ rfl
lemma u4e (m : Mo.Facts) (h : Ba.Facts) {i j k l} (hi : i<NN) (hj : j<NN) (hk : k<NN) (hl : l<NN) : u4 i j k l = U4 i j k l := by
  have I n (hn : n<13) : Integrable fun y : Config 2 => Real.exp (-uC n*‖y 0-y 1‖^2)*(te (bs i) (bs k) y*te (bs j) (bs l) y) := by
    have q {w f h : Config 2 → ℝ} (_ : Weight w) (_ : Trial f) (_ : Trial h) : Integrable fun y => w y*(f y*h y) := by fun_prop
    exact q (gW (h.2.1 n hn) 0 1).weight (teT (bT _) (bT _)) (teT (bT _) (bT _))
  simp only [U4,UI,UU,sum_mul,mul_assoc (uU _)]
  --> ⊢ u4 i j k l = ∫ (y : Config 2), ∑ x ∈ range 13, uU x * (Real.exp (-uC x * ‖y 0 - y 1‖ ^ 2) * (te (bs i) (bs k) y * te (bs j) (bs l) y))
  rw [integral_finsetSum _ fun n hn => (I n (mem_range.1 hn)).const_mul _,u4,uSum,mul_sum]
  --> ⊢ ∑ i_1 ∈ range 13, pC (MT + i) (MT + j) * pC (MT + k) (MT + l) * (uF (cl i) (cl j) (cl k) (cl l) i_1 * Real.exp (uE (cl i) (cl j) (cl k) (cl l) i_1 * pD (MT + i) (MT + j) (MT + k) (MT + l))) = ∑ i_1 ∈ range 13, ∫ (a : Config 2), uU i_1 * (Real.exp (-uC i_1 * ‖a 0 - a 1‖ ^ 2) * (te (bs i) (bs k) a * te (bs j) (bs l) a))
  refine sc fun n hn => ?_
  --> n : ℕ;  hn : n < 13
  --> ⊢ … * (uF (cl i) (cl j) (cl k) (cl l) n * Real.exp (uE (cl i) (cl j) (cl k) (cl l) n * …)) = ∫ (a : Config 2), uU n * (Real.exp (-uC n * ‖a 0 - a 1‖ ^ 2) * …)
  have e := c2' (fun x y => Real.exp (-uC n*‖x-y‖^2)*(bs i x*bs k y*(bs j x*bs l y))) (I n hn)
  --> e : ∫ (y : Config 2), Real.exp (-uC n * ‖y 0 - y 1‖ ^ 2) * (bs i (y 0) * bs k (y 1) * (bs j (y 0) * bs l (y 1))) = ∫ (x : Space) (y : Space), Real.exp (-uC n * ‖x - y‖ ^ 2) * (bs i x * bs k y * (bs j x * bs l y))
  have p x y E : E*(bs i x*bs k y*(bs j x*bs l y)) = pC (MT+i) (MT+j)*pC (MT+k) (MT+l)*(G (pA (MT+i) (MT+j)) (pX (MT+i) (MT+j)) x*(G (pA (MT+k) (MT+l)) (pX (MT+k) (MT+l)) y*E)) := by
    rw [mul_mul_mul_comm (bs i x)]; simp only [bs,gg]; /-> ⊢ E * (pC (MT + i) (MT + j) * … * (pC (MT + k) (MT + l) * …)) = pC (MT + i) (MT + j) * pC (MT + k) (MT + l) * (G (pA (MT + i) (MT + j)) (pX (MT + i) (MT + j)) x * (G (pA (MT + k) (MT + l)) (pX (MT + k) (MT + l)) y * E)) -/ ring
  simp only [te]; rw [integral_const_mul,e]; simp only [p,integral_const_mul]
  --> ⊢ … = uU n * (pC (MT + i) (MT + j) * pC (MT + k) (MT + l) * ∫ (a : Space), G (pA (MT + i) (MT + j)) (pX (MT + i) (MT + j)) a * ∫ (a_1 : Space), G (pA (MT + k) (MT + l)) (pX (MT + k) (MT + l)) a_1 * Real.exp (-uC n * ‖a - a_1‖ ^ 2))
  rw [gauss2 _ _ (pAp _ _) (pAp _ _) (h.2.1 n hn)]
  --> ⊢ … = uU n * (… * (ov (pA (MT + i) (MT + j)) (pA (MT + k) (MT + l) * uC n / (pA (MT + k) (MT + l) + uC n)) (dd (pX (MT + i) (MT + j)) (pX (MT + k) (MT + l))) * √(Real.pi / (pA (MT + k) (MT + l) + uC n)) ^ 3))
  have c {i} (hi : i<NN) := m.2.1 i (hi.trans_le m.2.2.1)
  --> c : ∀ {i : ℕ}, i < NN → ca (cl i) = gA (MT + i)
  simp only [uF,uE,uM,c hi,c hj,c hk,c hl,ov,pA,pD,dd]; generalize Real.exp _ = E; /-> E : ℝ  ⊢ … * (uU n * √(Real.pi / (gA (MT + k) + gA (MT + l) + uC n)) ^ 3 * √(Real.pi / (gA (MT + i) + gA (MT + j) + (gA (MT + k) + gA (MT + l)) * uC n / (gA (MT + k) + gA (MT + l) + uC n))) ^ 3 * E) = uU n * (… * (E * √(Real.pi / (gA (MT + i) + gA (MT + j) + (gA (MT + k) + gA (MT + l)) * uC n / (gA (MT + k) + gA (MT + l) + uC n))) ^ 3 * √(Real.pi / (gA (MT + k) + gA (MT + l) + uC n)) ^ 3)) -/ ac_rfl
lemma uGe (m : Mo.Facts) (h : Ba.Facts) {i j k l} (hi : i<NN) (hj : j<NN) (hk : k<NN) (hl : l<NN) : uG (ix i j) (ix k l) = U4 i j k l := by
  have p {i j} (hi : i<NN) (hj : j<NN) : (pI (ix i j)=i ∧ pJ (ix i j)=j) ∨ (pI (ix i j)=j ∧ pJ (ix i j)=i) := by
    unfold ix; split_ifs; /-> h✝ : j ≤ i  ⊢ pI (off i + j) = i ∧ pJ (off i + j) = j ∨ pI (off i + j) = j ∧ pJ (off i + j) = i -/ exacts [.inl (h.1 i hi j (by omega)),.inr (h.1 j hj i (by omega))]
  unfold uG uTab
  --> ⊢ (if ix k l ≤ ix i j then if ix k l ≤ ix i j then u4 (pI (ix i j)) (pJ (ix i j)) (pI (ix k l)) (pJ (ix k l)) else 0 else if ix i j ≤ ix k l then u4 (pI (ix k l)) (pJ (ix k l)) (pI (ix i j)) (pJ (ix i j)) else 0) = U4 i j k l
  rcases p hi hj with ⟨a,b⟩|⟨a,b⟩ <;> rcases p hk hl with ⟨c,d⟩|⟨c,d⟩ <;> rw [a,b,c,d] <;> split_ifs <;> first | omega | (rw [u4e m h] <;> first | assumption | grind only [U41,U42,U43])
lemma flat (f : ℕ → ℝ) (n) : (Σ< b (off n), f b) = Σ< k n, Σ< l (k+1), f (off k+l) := by
  induction n with
  --> ⊢ ∑ b ∈ range (off 0), f b = ∑ k ∈ range 0, ∑ l ∈ range (k + 1), f (off k + l)
  | zero => simp [off]
  --> ih : ∑ b ∈ range (off n), f b = ∑ k ∈ range n, ∑ l ∈ range (k + 1), f (off k + l)
  --> ⊢ ∑ b ∈ range (off (n + 1)), f b = ∑ k ∈ range (n + 1), ∑ l ∈ range (k + 1), f (off k + l)
  | succ n ih => rw [sum_range_succ _ n,← ih,← sum_range_add,off,sum_range_succ]; /-> ⊢ ∑ b ∈ range (∑ x ∈ range n, (x + 1) + (n + 1)), f b = ∑ x ∈ range (off n + (n + 1)), f x -/ rfl
lemma bXs (r s k l) : bX s r k l = bX r s l k := by
  simp only [bX,bX1,sum_mul]; rw [sum_comm]; /-> ⊢ ∑ y ∈ range NN, ∑ x ∈ range NN, bG s r x y * mU y l * mU x k = ∑ x ∈ range NN, ∑ i ∈ range NN, bG r s x i * mU i k * mU x l -/ exact sc fun _ _ => sc fun _ _ => by unfold bG; /-> x✝² : x✝³ < NN;  x✝ : x✝¹ < NN  ⊢ (bG0 x✝¹ x✝³ s r + bG0 x✝³ x✝¹ r s) / 2 * mU x✝³ l * mU x✝¹ k = (bG0 x✝³ x✝¹ r s + bG0 x✝¹ x✝³ s r) / 2 * mU x✝¹ k * mU x✝³ l -/ ring
lemma bT2e (m : Mo.Facts) (h : Ba.Facts) (r s) {i j} (hi : i<NN) (hj : j<NN) : bT2 r s i j = Σ< k NN, Σ< l NN, bX r s k l*U4 i k j l := by
  have e r s {i j} (hi : i<NN) (hj : j ≤ i) : bT1 r s (off i+j) = Σ< k NN, Σ< l NN, bX r s k l*U4 i k j l := by
    rw [tri]; unfold bT1 bTP
    have j' : j<NN := by omega
    by_cases c : s ≤ r
    --> c : s ≤ r  ⊢ (long)
    on_goal 1 => simp only [if_pos c]
    on_goal 2 => simp only [if_neg c,if_pos (not_le.1 c).le]
    --> ⊢ ∑ b ∈ range NP, bXP 0 r s b * uP 0 (off i + j) b + ∑ b ∈ range NP, bXP 1 r s b * uP 1 (off i + j) b = ∑ i_1 ∈ range NN, ∑ j_1 ∈ range (i_1 + 1), (bX r s i_1 j_1 * U4 i i_1 j j_1 + bX r s j_1 i_1 * U4 i j_1 j i_1) * if j_1 < i_1 then 1 else 1 / 2
    all_goals
      simp only [← sum_add_distrib,← sum_sub_distrib]; rw [NP,flat]; refine sc fun k hk => sc fun l hl => ?_
      have l' : l<NN := by omega
      simp only [bXP,uP,h.1 k hk l hl,h.1 i hi j (by omega),uGe m h hi hk j' l',uGe m h hi l' j' hk,bXs r s,sg,if_true,one_ne_zero,if_false]; split_ifs <;> ring
  unfold bT2; split_ifs with c
  --> c : j ≤ i  ⊢ bT1 r s (off i + j) = ∑ k ∈ range NN, ∑ l ∈ range NN, bX r s k l * U4 i k j l
  · exact e r s hi c
  --> c : ¬j ≤ i  ⊢ bT1 s r (off j + i) = ∑ k ∈ range NN, ∑ l ∈ range NN, bX r s k l * U4 i k j l
  · rw [e s r hj (by omega),sum_comm]; /-> ⊢ ∑ y ∈ range NN, ∑ x ∈ range NN, bX s r x y * U4 j x i y = … -/ exact sc fun _ _ => sc fun _ _ => by rw [bXs,U43]
def L2 (n : ℕ) (c : ℕ → ℕ → ℝ) (f : ℕ → ℕ → Config 2 → ℝ) (y : Config 2) := Σ< i n, Σ< j n, c i j*f i j y
lemma L2T (n c) {f : ℕ → ℕ → Config 2 → ℝ} (t : ∀ i j, Trial (f i j)) : Trial (L2 n c f) := .sum _ fun i _ => .sum _ fun j _ => (t i j).const_mul _
lemma L2i {n c} {w v : Config 2 → ℝ} {f : ℕ → ℕ → Config 2 → ℝ} (hw : Weight w) (t : ∀ i j, Trial (f i j)) (tv : Trial v) : ∫ y, w y*(L2 n c f y*v y) = Σ< i n, Σ< j n, c i j*∫ y, w y*(f i j y*v y) := by
  simp only [L2,sum_mul,mul_sum,mul_assoc,mul_left_comm (w _) (c _ _),← integral_const_mul]
  --> ⊢ ∫ (y : Config 2), ∑ x ∈ range n, ∑ x_1 ∈ range n, c x x_1 * (w y * (f x x_1 y * v y)) = ∑ x ∈ range n, ∑ x_1 ∈ range n, ∫ (a : Config 2), c x x_1 * (w a * (f x x_1 a * v a))
  rw [integral_finsetSum _ (by intros; fun_prop)]; /-> ⊢ ∑ i ∈ range n, ∫ (a : Config 2), ∑ x ∈ range n, c i x * (w a * (f i x a * v a)) = … -/ exact sc fun _ _ => integral_finsetSum _ (by intros; /-> x✝ : x✝¹ < n;  a✝ : i✝ ∈ range n  ⊢ Integrable (fun a => c x✝¹ i✝ * (w a * (f x✝¹ i✝ a * v a))) volume -/ fun_prop)
lemma UL (h : Ba.Facts) {n c d} {f : ℕ → ℕ → Config 2 → ℝ} (t : ∀ i j, Trial (f i j)) : UI (L2 n c f) (L2 n d f) = Σ< i n, Σ< j n, c i j*Σ< k n, Σ< l n, d k l*UI (f i j) (f k l) := by
  unfold UI; rw [L2i (UW h) t (L2T _ _ t)]; refine sc fun i _ => sc fun j _ => ?_
  --> i : ℕ;  x✝¹ : i < n;  j : ℕ;  x✝ : j < n
  --> ⊢ c i j * ∫ (y : Config 2), UU ‖y 0 - y 1‖ * (f i j y * L2 n d f y) = c i j * ∑ k ∈ range n, ∑ l ∈ range n, d k l * ∫ (y : Config 2), UU ‖y 0 - y 1‖ * (f i j y * f k l y)
  simp only [mul_comm (f i j _)]; /-> ⊢ c i j * ∫ (y : Config 2), UU ‖y 0 - y 1‖ * (L2 n d f y * f i j y) = c i j * ∑ x ∈ range n, ∑ x_1 ∈ range n, d x x_1 * ∫ (y : Config 2), UU ‖y 0 - y 1‖ * (f x x_1 y * f i j y) -/ rw [L2i (UW h) t (t i j)]
lemma sw4 (n k) (f : ℕ → ℕ → ℕ → ℕ → ℝ) : (Σ< a n, Σ< b n, Σ< c k, Σ< d k, f a b c d) = Σ< c k, Σ< d k, Σ< a n, Σ< b n, f a b c d := by
  simp only [sum_comm (s:=range n) (t:=range k)]
def bM (x y r s : ℕ) := 2*bG r s x y-(if x<nP ∧ y<nP then bB x y r s else 0)
lemma baz (m : Mo.Facts) (h : Ba.Facts) (hn : nP ≤ NN) {w u : Config 2 → ℝ} (hw : Weight w) (tu : Trial u) (p : ∀ y : Config 2, y 0 ≠ y 1 → 0<UU ‖y 0-y 1‖ ∧ 1 ≤ UU ‖y 0-y 1‖*w y) (c : ℕ → ℕ → ℝ) (hc : ∀ r s, ∫ y, te (ph r) (ph s) y*u y = c r s) : (Σ< x NN, Σ< y NN, Σ< r nP, Σ< s nP, bM x y r s*(c x y*c r s)) ≤ ∫ y, w y*u y^2 := by
  let F r s := L2 NN (bX r s) fun i j => te (bs i) (bs j)
  have tb i j := teT (bT i) (bT j)
  --> tb : ∀ (i j : ℕ), Trial (te (bs i) (bs j))
  have tF r s : Trial (F r s) := L2T _ _ tb
  have e r s : F r s = L2 NN (bG r s) fun i j => te (ph i) (ph j) := by
    ext y; simp only [F,L2,te,ph,Lin,sum_mul_sum]; simp only [bX,bX1,sum_mul,mul_sum]; rw [sw4]
    --> y : Config 2
    --> ⊢ ∑ c ∈ range NN, ∑ d ∈ range NN, ∑ a ∈ range NN, ∑ b ∈ range NN, bG r s c d * mU d b * mU c a * (bs a (y 0) * bs b (y 1)) = ∑ x ∈ range NN, ∑ x_1 ∈ range NN, ∑ x_2 ∈ range NN, ∑ i ∈ range NN, bG r s x x_1 * (mU x x_2 * bs x_2 (y 0) * (mU x_1 i * bs i (y 1)))
    exact sc fun _ _ => sc fun _ _ => sc fun _ _ => sc fun _ _ => by ring
  have B p q r s : UI (F p q) (F r s) = bB p q r s := (UL h tb).trans (sc fun i hi => sc fun j hj => by rw [bT2e m h r s hi hj]; /-> p q r s i : ℕ;  hi : i < NN;  j : ℕ;  hj : j < NN  ⊢ bX p q i j * ∑ k ∈ range NN, ∑ l ∈ range NN, bX r s k l * UI (te (bs i) (bs j)) (te (bs k) (bs l)) = bX p q i j * ∑ k ∈ range NN, ∑ l ∈ range NN, bX r s k l * U4 i k j l -/ rfl)
  have l {n c f} t := L2i (n:=n) (c:=c) (f:=f) (w:=fun _ => 1) (by fun_prop) t tu
  --> l : ∀ {n : ℕ} {c : ℕ → ℕ → ℝ} {f : ℕ → ℕ → Config 2 → ℝ}, (∀ (i j : ℕ), Trial (f i j)) → ∫ (y : Config 2), 1 * (L2 n c f y * u y) = ∑ i ∈ range n, ∑ j ∈ range n, c i j * ∫ (y : Config 2), 1 * (f i j y * u y)
  simp only [one_mul] at l
  --> l : ∀ {n : ℕ} {c : ℕ → ℕ → ℝ} {f : ℕ → ℕ → Config 2 → ℝ}, (∀ (i j : ℕ), Trial (f i j)) → ∫ (y : Config 2), L2 n c f y * u y = ∑ x ∈ range n, ∑ x_1 ∈ range n, c x x_1 * ∫ (y : Config 2), f x x_1 y * u y
  have k {f} (t : Trial f) : 2*(∫ y, f y*u y)-UI f f ≤ ∫ y, w y*u y^2 := by
    have i : Integrable fun y : Config 2 => UU ‖y 0-y 1‖*(f y*f y) := (show ∀ U : Config 2 → ℝ, Weight U → Integrable fun y => U y*(f y*f y) by intros; fun_prop) _ (UW h)
    rw [UI,← integral_const_mul,← integral_sub (by fun_prop) i]
    --> ⊢ ∫ (a : Config 2), 2 * (f a * u a) - UU ‖a 0 - a 1‖ * (f a * f a) ≤ ∫ (y : Config 2), w y * u y ^ 2
    refine integral_mono_ae (.sub (by fun_prop) i) (by fun_prop) (ae_distinct.mono fun y d => ?_)
    --> y : Config 2;  d : ∀ (i j : Fin 2), i ≠ j → y i ≠ y j
    --> ⊢ (fun a => 2 * (f a * u a) - UU ‖a 0 - a 1‖ * (f a * f a)) y ≤ (fun y => w y * u y ^ 2) y
    obtain ⟨a,b⟩ := p y (d 0 1 (by simp))
    --> a : 0 < UU ‖y 0 - y 1‖;  b : 1 ≤ UU ‖y 0 - y 1‖ * w y
    refine le_of_mul_le_mul_left ?_ a
    --> ⊢ UU ‖y 0 - y 1‖ * … ≤ UU ‖y 0 - y 1‖ * (fun y => w y * u y ^ 2) y
    nlinarith [sq_nonneg (UU ‖y 0-y 1‖*f y-u y),mul_le_mul_of_nonneg_right b (sq_nonneg (u y))]
  refine le_trans (le_of_eq ?_) (k (L2T nP c tF))
  --> ⊢ … = (2 * ∫ (y : Config 2), L2 nP c F y * u y) - UI (L2 nP c F) (L2 nP c F)
  rw [UL h tF,l tF]; simp only [B]; simp only [e,l fun i j => teT (phT i) (phT j),hc,bM,sub_mul,sum_sub_distrib,mul_sum]
  congr 1
  --> ⊢ ∑ x ∈ range NN, ∑ x_1 ∈ range NN, ∑ x_2 ∈ range nP, ∑ x_3 ∈ range nP, 2 * bG x_2 x_3 x x_1 * (c x x_1 * c x_2 x_3) = ∑ x ∈ range nP, ∑ x_1 ∈ range nP, ∑ x_2 ∈ range NN, ∑ i ∈ range NN, 2 * (c x x_1 * (bG x x_1 x_2 i * c x_2 i))
  on_goal 1 => rw [sw4]
  on_goal 2 => simp only [ite_mul,zero_mul,sum_ite_irrel,sum_const_zero,pad hn hn]
  --> ⊢ ∑ c_1 ∈ range nP, ∑ d ∈ range nP, ∑ a ∈ range NN, ∑ b ∈ range NN, 2 * bG c_1 d a b * (c a b * c c_1 d) = …
  all_goals exact sc fun _ _ => sc fun _ _ => sc fun _ _ => sc fun _ _ => by ring
end My
end
end

-- Module Ra
def Ra.Facts : Prop :=
  (((0 : ℝ) < (Numerics.«par» (3 : ℕ))) ∧ (((Numerics.«uC» (0 : ℕ)) = (0 : ℝ)) ∧ (((Numerics.«me» (0 : ℕ)) = (0 : ℝ)) ∧ (((Numerics.«me» (Numerics.«sz» (17 : ℕ))) = (0 : ℝ)) ∧ ((0 : ℕ) < (Numerics.«sz» (17 : ℕ))))))) ∧
  (∀ «j» : ℕ, «j» < Numerics.«nN» → ((0 : ℝ) ≤ … (the rest restates the numerics in Lean)
section
noncomputable section
namespace My
open QM Numerics Finset MeasureTheory Filter Topology
set_option maxHeartbeats 1000000
def KK (r : ℝ) := Σ< b 8, kW b*Real.exp (-kT b*r^2)
lemma radN (h : Ra.Facts) {r : ℝ} (p : 0<r) : 1/r ≤ (Σ< j nN, nW j*Real.exp (-nA j*r^2))+par 3*(1/r^2)+par 4 := by
  obtain ⟨⟨a,b,c,d,e⟩,f,-,k,-⟩ := h
  --> a : 0 < par 3;  b : uC 0 = 0;  c : me 0 = 0;  d : me (sz 17) = 0;  e : 0 < sz 17
  --> f : ∀ j < nN, 0 ≤ nA j
  --> k : ∀ i < sz 17, -par 4 ≤ rN (me i) (me (i + 1)) 0 + ∑ k ∈ range 4, min 0 (rN (me i) (me (i + 1)) (k + 1))
  have := Minorant.le (g:=me) (n:=4) ((minorant_poles (par 3) (-1) (.inl a)).add (Minorant.sum fun j hj => minorant_gaussian (nW j) (f j hj))) k e c.ge p (by linarith) (.inl d)
  --> this : -par 4 ≤ par 3 / r ^ 2 + -1 / r + ∑ j ∈ range nN, nW j * Real.exp (-nA j * r ^ 2)
  simp only [div_eq_mul_inv] at this ⊢; /-> this : -par 4 ≤ par 3 * (r ^ 2)⁻¹ + -1 * r⁻¹ + ∑ j ∈ range nN, nW j * Real.exp (-nA j * r ^ 2)  ⊢ 1 * r⁻¹ ≤ ∑ j ∈ range nN, nW j * Real.exp (-nA j * r ^ 2) + par 3 * (1 * (r ^ 2)⁻¹) + par 4 -/ linarith
lemma radU (h : Ra.Facts) (B : Ba.Facts) {r : ℝ} (p : 0<r) : 0<UU r ∧ 1 ≤ UU r*(1/r-KK r+par 5) := by
  obtain ⟨⟨a,b,c,d,e⟩,-,f,-,k,-⟩ := h
  --> a : 0 < par 3;  b : uC 0 = 0;  c : me 0 = 0;  d : me (sz 17) = 0;  e : 0 < sz 17
  --> f : ∀ j < 8, 0 ≤ kT j ∧ 0 ≤ kW j
  --> k : ∀ i < sz 17, 0 ≤ me i ∧ 0 < lU (me i) (me (i + 1)) ∧ 1 ≤ lU (me i) (me (i + 1)) * lV (me i) (me (i + 1))
  obtain ⟨i,hi,l,u⟩ : ∃ i<sz 17, me i ≤ r ∧ (me i< me (i+1) → r ≤ me (i+1)) := by
    by_contra! n
    --> n : ∀ i < sz 17, me i ≤ r → me i < me (i + 1) ∧ me (i + 1) < r  ⊢ False
    have q i : i<sz 17 → me i ≤ r := by
      induction i with
      --> ⊢ 0 < sz 17 → me 0 ≤ r
      | zero => intro; linarith
      --> ih : i < sz 17 → me i ≤ r  ⊢ i + 1 < sz 17 → me (i + 1) ≤ r
      | succ i ih => exact fun _ => (n i (by omega) (ih (by omega))).2.le
    have t : sz 17-1<sz 17 := by omega
    have := (n _ t (q _ t)).1; rw [Nat.sub_add_cancel e,d] at this; /-> this : me (sz 17 - 1) < 0 -/ linarith [(k _ t).1]
  obtain ⟨x,y,z⟩ := k i hi
  --> x : 0 ≤ me i;  y : 0 < lU (me i) (me (i + 1))
  --> z : 1 ≤ lU (me i) (me (i + 1)) * lV (me i) (me (i + 1))
  have U : lU (me i) (me (i+1)) ≤ UU r := by
    rw [UU,sum_range_succ']
    --> ⊢ lU (me i) (me (i + 1)) ≤ ∑ k ∈ range 12, uU (k + 1) * Real.exp (-uC (k + 1) * r ^ 2) + uU 0 * Real.exp (-uC 0 * r ^ 2)
    exact add_le_add (Minorant.le_on_cell (n:=4) (Minorant.sum (J:=12) fun j hj => minorant_gaussian (uU (j+1)) (B.2.1 (j+1) (by omega))) le_rfl x p l u) (by simp [b])
  have V : lV (me i) (me (i+1)) ≤ 1/r-KK r+par 5 :=
    add_le_add ((Minorant.le_on_cell (n:=4) ((minorant_poles 0 1 (by simp)).add (Minorant.sum fun j hj => minorant_gaussian (-kW j) (f j hj).1)) le_rfl x p l u).trans_eq (by simp [KK,sub_eq_add_neg])) le_rfl
  exact ⟨y.trans_le U,z.trans (mul_le_mul U V (by nlinarith) (by linarith))⟩
end My
end
end

-- Module Sq
section
noncomputable section
namespace My
open QM Numerics Finset MeasureTheory Filter Topology
set_option maxHeartbeats 1000000
variable {σ ct : ℕ → ℕ} (m : SpinOrbitals σ ct)
include m
lemma etm11_0 (hn : nP ≤ NN) : (Σ< p nP, Σ< q nP, Σ< r nP, Σ< s nP, sZ p q r s*((4)*dl p r*dl q s)) = tm11_0 := by
  unfold tm11_0
  --> ⊢ … = 4 * ∑ p ∈ range nP, ∑ q ∈ range nP, sZ p q p q
  conv_rhs => simp only [mul_sum,sum_mul]
  --> ⊢ … = ∑ x ∈ range nP, ∑ i ∈ range nP, 4 * sZ x i x i
  refine sc fun _ _ => sc fun _ _ => ?_
  --> x✝³ : ℕ;  x✝² : x✝³ < nP;  x✝¹ : ℕ;  x✝ : x✝¹ < nP
  --> ⊢ ∑ r ∈ range nP, ∑ s ∈ range nP, sZ x✝³ x✝¹ r s * (4 * dl x✝³ r * dl x✝¹ s) = 4 * sZ x✝³ x✝¹ x✝³ x✝¹
  first | ring1 | (simp [dl, *] <;> ring1)
lemma etm11_1 (hn : nP ≤ NN) : (Σ< p nP, Σ< q nP, Σ< r nP, Σ< s nP, sZ p q r s*((-2)*dl p s*dl q r)) = tm11_1 := by
  (conv_lhs => enter [2,_,2,_]; rw [Finset.sum_comm])
  --> ⊢ ∑ x ∈ range nP, ∑ x_1 ∈ range nP, ∑ y ∈ range nP, ∑ x_2 ∈ range nP, sZ x x_1 x_2 y * (-2 * dl x y * dl x_1 x_2) = tm11_1
  unfold tm11_1
  --> ⊢ … = -2 * ∑ p ∈ range nP, ∑ q ∈ range nP, sZ p q q p
  conv_rhs => simp only [mul_sum,sum_mul]
  --> ⊢ … = ∑ x ∈ range nP, ∑ i ∈ range nP, -2 * sZ x i i x
  refine sc fun _ _ => sc fun _ _ => ?_
  --> x✝³ : ℕ;  x✝² : x✝³ < nP;  x✝¹ : ℕ;  x✝ : x✝¹ < nP
  --> ⊢ ∑ y ∈ range nP, ∑ x ∈ range nP, sZ x✝³ x✝¹ x y * (-2 * dl x✝³ y * dl x✝¹ x) = -2 * sZ x✝³ x✝¹ x✝¹ x✝³
  first | ring1 | (simp [dl, *] <;> ring1)
lemma etm11_2 (hn : nP ≤ NN) : (Σ< p nP, Σ< q nP, Σ< r nP, Σ< s nP, sZ p q r s*((-2)*dl p r*r2 m s q)) = S2 m tm11_2 := …  -- left out, as it's much like another proof
lemma etm11_3 (hn : nP ≤ NN) : (Σ< p nP, Σ< q nP, Σ< r nP, Σ< s nP, sZ p q r s*((-2)*dl q s*r2 m r p)) = S2 m tm11_3 := by
  (conv_lhs => enter [2,_]; rw [Finset.sum_comm])
  --> ⊢ ∑ x ∈ range nP, ∑ y ∈ range nP, ∑ x_1 ∈ range nP, ∑ s ∈ range nP, sZ x x_1 y s * (-2 * dl x_1 s * r2 m y x) = S2 m tm11_3
  (conv_lhs => rw [Finset.sum_comm])
  --> ⊢ ∑ y ∈ range nP, ∑ x ∈ range nP, … = S2 m tm11_3
  refine Eq.trans ?_ (pad2 m (by omega) (by omega) _).symm
  --> ⊢ … = ∑ x ∈ range nP, ∑ y ∈ range nP, (-2 * ∑ q ∈ range nP, sZ y q x q) * r2 m x y
  refine sc fun _ _ => sc fun _ _ => ?_
  --> x✝³ : ℕ;  x✝² : x✝³ < nP;  x✝¹ : ℕ;  x✝ : x✝¹ < nP
  --> ⊢ ∑ x ∈ range nP, ∑ s ∈ range nP, sZ x✝¹ x x✝³ s * (-2 * dl x s * r2 m x✝³ x✝¹) = (-2 * ∑ q ∈ range nP, sZ x✝¹ q x✝³ q) * r2 m x✝³ x✝¹
  conv_rhs => simp only [mul_sum,sum_mul]
  --> ⊢ … = ∑ i ∈ range nP, -2 * sZ x✝¹ i x✝³ i * r2 m x✝³ x✝¹
  refine sc fun _ _ => ?_
  --> x✝⁴ : x✝⁵ < nP
  --> ⊢ ∑ s ∈ range nP, sZ x✝³ x✝¹ x✝⁵ s * (-2 * dl x✝¹ s * r2 m x✝⁵ x✝³) = -2 * sZ x✝³ x✝¹ x✝⁵ x✝¹ * r2 m x✝⁵ x✝³
  first | ring1 | (simp [dl, *] <;> ring1)
lemma etm11_4 (hn : nP ≤ NN) : (Σ< p nP, Σ< q nP, Σ< r nP, Σ< s nP, sZ p q r s*((1)*dl p s*r2 m r q)) = S2 m tm11_4 := …  -- left out, as it's much like another proof
lemma etm11_5 (hn : nP ≤ NN) : (Σ< p nP, Σ< q nP, Σ< r nP, Σ< s nP, sZ p q r s*((1)*dl q r*r2 m s p)) = S2 m tm11_5 := …  -- left out, as it's much like another proof
lemma gr11 (hn : nP ≤ NN) : (Σ< p nP, Σ< q nP, Σ< r nP, Σ< s nP, sZ p q r s*((4)*dl p r*dl q s+(-2)*dl p s*dl q r+(-2)*dl p r*r2 m s q+(-2)*dl q s*r2 m r p+(1)*dl p s*r2 m r q+(1)*dl q r*r2 m s p)) = tm11_0+tm11_1+S2 m tm11_2+S2 m tm11_3+S2 m tm11_4+S2 m tm11_5 := by
  simp only [mul_add,sum_add_distrib,etm11_0 m hn,etm11_1 m hn,etm11_2 m hn,etm11_3 m hn,etm11_4 m hn,etm11_5 m hn]
lemma qcond (hn : nP ≤ NN) (h : psd (nP*nP) fun i j => sZ (i/nP) (i%nP) (j/nP) (j%nP)) : 0 ≤ (Σ< p nP, Σ< q nP, Σ< r nP, Σ< s nP, sZ p q r s*r4 m p q r s)+S2 m cq2+cq0 := by
  have a := qc m sZ h
  --> a : 0 ≤ ∑ p ∈ range nP, ∑ q ∈ range nP, ∑ r ∈ range nP, ∑ s ∈ range nP, sZ p q r s * r4 m p q r s + ∑ p ∈ range nP, ∑ q ∈ range nP, ∑ r ∈ range nP, ∑ s ∈ range nP, sZ p q r s * (4 * dl p r * dl q s + -2 * dl p s * dl q r + -2 * dl p r * r2 m s q + -2 * dl q s * r2 m r p + 1 * dl p s * r2 m r q + 1 * dl q r * r2 m s p)
  rw [gr11 m hn] at a
  --> a : 0 ≤ … + (tm11_0 + tm11_1 + S2 m tm11_2 + S2 m tm11_3 + S2 m tm11_4 + S2 m tm11_5)
  simp only [S2,cq2,cq0,add_mul,sum_add_distrib] at a ⊢
  --> a : 0 ≤ … + (tm11_0 + tm11_1 + ∑ x ∈ range NN, ∑ y ∈ range NN, tm11_2 x y * r2 m x y + ∑ x ∈ range NN, ∑ y ∈ range NN, tm11_3 x y * r2 m x y + ∑ x ∈ range NN, ∑ y ∈ range NN, tm11_4 x y * r2 m x y + ∑ x ∈ range NN, ∑ y ∈ range NN, tm11_5 x y * r2 m x y)
  --> ⊢ 0 ≤ … + (∑ x ∈ range NN, ∑ x_1 ∈ range NN, tm11_2 x x_1 * r2 m x x_1 + ∑ x ∈ range NN, ∑ x_1 ∈ range NN, tm11_3 x x_1 * r2 m x x_1 + ∑ x ∈ range NN, ∑ x_1 ∈ range NN, tm11_4 x x_1 * r2 m x x_1 + ∑ x ∈ range NN, ∑ x_1 ∈ range NN, tm11_5 x x_1 * r2 m x x_1) + (tm11_0 + tm11_1)
  linarith
end My
end
end

-- Module Hf
section
noncomputable section
namespace My
open QM Numerics Finset MeasureTheory Filter Topology
set_option maxHeartbeats 1000000
lemma cmul {F : ℕ → Space → ℝ} {f} {c : ℕ → ℝ} {d} (h : Converges F f) (hc : Tendsto c atTop (𝓝 d)) : Converges (fun n x => c n*F n x) fun x => d*f x := …  -- left out, as it's much like another proof
lemma amul {F : ℕ → Space → ℝ} {f} {c : ℕ → ℝ} {d} (h : Approximates F f) (hc : Tendsto c atTop (𝓝 d)) : Approximates (fun n x => c n*F n x) fun x => d*f x := by
  have e (v : Space) (c : ℝ) (f : Space → ℝ) : pd v (fun x => c*f x) = fun x => c*pd v f x := by
    ext x; change fderiv ℝ (c • f) x v = _; rw [fderiv_const_smul_field]; rfl
  refine ⟨fun n => (h.const_mul (c n)).test n, (h.const_mul d).trial, cmul h.value hc, fun v => ?_⟩
  simp only [e]; exact cmul (h.slope v) hc
lemma orth {φ} (k) (h : Orbitals k φ) : ∃ F : ℕ → ℕ → Space → ℝ, (∀ i<k, Approximates (F i) (φ i)) ∧ ∀ᶠ n in atTop, ∀ i<k, ∀ j<k, ∫ x, F i n x*F j n x = if i=j then 1 else 0 := …  -- left out, as it's proved elsewhere
lemma Jlim {F H : ℕ → Space → ℝ} {f h} (a : Converges F f) (b : Converges H h) (hf : Rapid f) (hh : Rapid h) : Tendsto (fun n => J (F n) (H n)) atTop (𝓝 (J f h)) := …  -- left out, as it's proved elsewhere
def vn (y : Space) : ℝ := -(nuclei.map fun n => n.1/‖y-n.2‖).sum
lemma vne (y) : vn y = -Σ< a 5, nZ a*(1/‖y-pt (nX a)‖) := by simp only [vn,nuc,sum_nucleiOf,mul_one_div,pt]
@[fun_prop] lemma vnW : Weight vn := by rw [funext vne]; /-> ⊢ Weight fun x => -∑ a ∈ range 5, nZ a * (1 / ‖x - pt (nX a)‖) -/ fun_prop
def EH (α β : ℕ → Space → ℝ) : ℝ := nuclearRepulsion nuclei + (Σ< i 8, form₁ vn (α i) (α i)) + (Σ< i 7, form₁ vn (β i) (β i)) + ((Σ< i 8, Σ< j 8, (J (α i*α i) (α j*α j)-J (α i*α j) (α j*α i)))+(Σ< i 7, Σ< j 7, (J (β i*β i) (β j*β j)-J (β i*β j) (β j*β i)))+(Σ< i 8, Σ< j 7, J (α i*α i) (β j*β j))+(Σ< i 7, Σ< j 8, J (β i*β i) (α j*α j)))/2
lemma EHf {α β} (a : Orbitals 8 α) (b : Orbitals 7 β) : form (molecule 15 8 nuclei) (occupy 15 8 α β) (occupy 15 8 α β) = EH α β := (elements_molecule 15 8 nuclei).single a b rfl
lemma EHh {α β} (a : Orbitals 8 α) (b : Orbitals 7 β) : hartreeFock nuclei (fun i : Fin 8 => α i) (fun i : Fin 7 => β i) = EH α β := by
  let f : Fin 8 ⊕ Fin 7 → Space → ℝ := Sum.elim (fun i => α i) (fun i => β i)
  have t i : Trial (f i) := by rcases i with i|i; /-> i : Fin 8  ⊢ Trial (f (Sum.inl i)) -/ exacts [a.1 i i.2,b.1 i i.2]
  have r x : (∑ i : Fin 8, α i x^2)+∑ i : Fin 7, β i x^2 = ∑ i, f i x*f i x := by simp [f,sq]
  have e1 : selfRepulsion (fun x => ∑ i, f i x*f i x) = (∑ i, ∑ j, J (f i*f i) (f j*f j))/2 := by
    have := repulsion_sum_sum (ρ := fun i x => f i x*f i x) (σ := fun i x => f i x*f i x) univ univ (fun _ => 1) (fun _ => 1) (by clear_value f; intros; fun_prop) (by clear_value f; intros; /-> j✝ : Fin 8 ⊕ Fin 7;  a✝ : j✝ ∈ univ  ⊢ Rapid fun x => f j✝ x * f j✝ x -/ fun_prop)
    --> this : ∫ (x : Space) (y : Space), ((∑ i, 1 * (f i x * f i x)) * ∑ j, 1 * (f j y * f j y)) / ‖x - y‖ = ∑ i, 1 * ∑ j, 1 * ∫ (x : Space) (y : Space), f i x * f i x * (f j y * f j y) / ‖x - y‖
    simp only [one_mul] at this; /-> this : ∫ (x : Space) (y : Space), ((∑ x_1, f x_1 x * f x_1 x) * ∑ x, f x y * f x y) / ‖x - y‖ = ∑ x, ∑ x_1, ∫ (x_2 : Space) (y : Space), f x x_2 * f x x_2 * (f x_1 y * f x_1 y) / ‖x_2 - y‖ -/ exact congrArg (·/2) this
  have e2 : ∫ x, (nuclei.map fun n => n.1/‖x-n.2‖).sum*∑ i, f i x*f i x = ∑ i, (gradientEnergy (f i)-form₁ vn (f i) (f i)) := by
    clear r; clear_value f
    have v x : (nuclei.map fun n => n.1/‖x-n.2‖).sum = -vn x := by simp [vn]
    simp only [v,mul_sum]; rw [integral_finsetSum _ (by intros; /-> i✝ : Fin 8 ⊕ Fin 7;  a✝ : i✝ ∈ univ  ⊢ Integrable (fun x => -vn x * (f i✝ x * f i✝ x)) volume -/ fun_prop)]
    --> ⊢ ∑ i, ∫ (a : Space), -vn a * (f i a * f i a) = ∑ i, (gradientEnergy (f i) - form₁ vn (f i) (f i))
    refine sum_congr rfl fun i _ => ?_
    --> i : Fin 8 ⊕ Fin 7;  x✝ : i ∈ univ
    --> ⊢ ∫ (a : Space), -vn a * (f i a * f i a) = gradientEnergy (f i) - form₁ vn (f i) (f i)
    simp [form₁_self vnW (t i),gradientEnergy,gradSq,pd,QM.unit,← sum_div,integral_div,integral_neg,sq]
  have e3 (u v : Space → ℝ) : selfRepulsion (u*v) = J (u*v) (v*u)/2 := by rw [mul_comm v]; /-> ⊢ selfRepulsion (u * v) = J (u * v) (u * v) / 2 -/ rfl
  simp only [hartreeFock,electrostatic,r,e1,e2,oneSpin,e3]
  --> ⊢ ∑ x, gradientEnergy (α ↑x) - ∑ x, ∑ x_1, J (α ↑x * α ↑x_1) (α ↑x_1 * α ↑x) / 2 + (∑ x, gradientEnergy (β ↑x) - ∑ x, ∑ x_1, J (β ↑x * β ↑x_1) (β ↑x_1 * β ↑x) / 2) + (nuclearRepulsion nuclei + (∑ i, ∑ j, J (f i * f i) (f j * f j)) / 2 - ∑ i, (gradientEnergy (f i) - form₁ vn (f i) (f i))) = EH α β
  simp only [EH,Finset.sum_range,Fintype.sum_sum_type,f,Sum.elim_inl,Sum.elim_inr,sum_add_distrib,sum_sub_distrib,← sum_div]; ring
def HS := {E | ∃ (α : Fin 8 → Space → ℝ) (β : Fin 7 → Space → ℝ), AreOrbitals α ∧ AreOrbitals β ∧ E = hartreeFock nuclei α β}
lemma HSl : ∀ E ∈ HS, (molecule 15 8 nuclei).groundEnergy ≤ E := …  -- left out, as it's proved elsewhere
lemma HSu {α β} (a : Orbitals 8 α) (b : Orbitals 7 β) : HS.Nonempty ∧ sInf HS ≤ EH α β := by
  obtain ⟨F,f,o⟩ := orth 8 a; obtain ⟨H,h,p⟩ := orth 7 b
  --> F : ℕ → ℕ → Space → ℝ;  f : ∀ i < 8, Approximates (F i) (α i)
  --> o : ∀ᶠ (n : ℕ) in atTop, ∀ i < 8, ∀ j < 8, ∫ (x : Space), F i n x * F j n x = if i = j then 1 else 0
  --> H : ℕ → ℕ → Space → ℝ;  h : ∀ i < 7, Approximates (H i) (β i)
  --> p : ∀ᶠ (n : ℕ) in atTop, ∀ i < 7, ∀ j < 7, ∫ (x : Space), H i n x * H j n x = if i = j then 1 else 0
  have m : ∀ᶠ n in atTop, EH (F · n) (H · n) ∈ HS := by
    filter_upwards [o,p] with n o p
    --> n : ℕ;  o : ∀ i < 8, ∀ j < 8, ∫ (x : Space), F i n x * F j n x = if i = j then 1 else 0
    --> p : ∀ i < 7, ∀ j < 7, ∫ (x : Space), H i n x * H j n x = if i = j then 1 else 0
    exact ⟨_,_,⟨fun i => ⟨((f i i.2).test n).1,((f i i.2).test n).2⟩,fun i j => by simp [o i i.2 j j.2,Fin.ext_iff]⟩,⟨fun i => ⟨((h i i.2).test n).1,((h i i.2).test n).2⟩,fun i j => by simp [p i i.2 j j.2,Fin.ext_iff]⟩,(EHh ⟨fun i hi => ((f i hi).test n).trial,o⟩ ⟨fun i hi => ((h i hi).test n).trial,p⟩).symm⟩
  refine ⟨⟨_,m.exists.choose_spec⟩, ge_of_tendsto ?_ (m.mono fun n h => csInf_le ⟨_,HSl⟩ h)⟩
  --> ⊢ Tendsto (fun n => EH (fun x => F x n) fun x => H x n) atTop (𝓝 (EH α β))
  have j {A B C D : ℕ → Space → ℝ} {a b c d} (p : Approximates A a) (q : Approximates B b) (r : Approximates C c) (s : Approximates D d) : Tendsto (fun n => J (A n*B n) (C n*D n)) atTop (𝓝 (J (a*b) (c*d))) :=
    Jlim (p.value.mul q.value) (r.value.mul s.value) (p.trial.rapid.mul_slow q.trial.slow) (r.trial.rapid.mul_slow s.trial.slow)
  have s {k} {A : ℕ → ℕ → ℝ} {a : ℕ → ℝ} (h : ∀ i<k, Tendsto (A i) atTop (𝓝 (a i))) := tendsto_finsetSum (range k) fun i hi => h i (mem_range.1 hi)
  --> s : ∀ {k : ℕ} {A : ℕ → ℕ → ℝ} {a : ℕ → ℝ}, (∀ i < k, Tendsto (A i) atTop (𝓝 (a i))) → Tendsto (fun b => ∑ c ∈ range k, A c b) atTop (𝓝 (∑ c ∈ range k, a c))
  exact ((tendsto_const_nhds.add (s fun i x => (f i x).tendsto_form₁ (f i x) vnW)).add (s fun i x => (h i x).tendsto_form₁ (h i x) vnW)).add (((((s fun i x => s fun k y => (j (f i x) (f i x) (f k y) (f k y)).sub (j (f i x) (f k y) (f k y) (f i x))).add (s fun i x => s fun k y => (j (h i x) (h i x) (h k y) (h k y)).sub (j (h i x) (h k y) (h k y) (h i x)))).add (s fun i x => s fun k y => j (f i x) (f i x) (h k y) (h k y))).add (s fun i x => s fun k y => j (h i x) (h i x) (f k y) (f k y))).div_const 2)
end My
end
end

-- Module Hn
def Hn.Facts : Prop :=
  (∀ «s» : ℕ, «s» < (2 : ℕ) → (∀ «i» : ℕ, «i» < (8 : ℕ) → ((0 : ℝ) < (Numerics.«hW» «s» «i» «i»)))) ∧
  True
section
noncomputable section
namespace My
open QM Numerics Finset MeasureTheory Filter Topology
set_option maxHeartbeats 1000000
lemma iTwo (i j p q) : J (g i*g j) (g p*g q) = hTwo i j p q := by
  have : _ = cou _ _ (pD i j p q) := Gcou (X:=pX i j) (Y:=pX p q) (pAp i j) (pAp p q)
  --> this : ∫ (x : Space) (y : Space), G (pA i j) (pX i j) x * G (pA p q) (pX p q) y / ‖x - y‖ = cou (pA i j) (pA p q) (pD i j p q)
  simp only [J,hTwo,← this,Pi.mul_apply,gg,← integral_const_mul]
  --> ⊢ ∫ (x : Space) (y : Space), pC i j * G (pA i j) (pX i j) x * (pC p q * G (pA p q) (pX p q) y) / ‖x - y‖ = ∫ (a : Space) (a_1 : Space), pC i j * pC p q * (G (pA i j) (pX i j) a * G (pA p q) (pX p q) a_1 / ‖a - a_1‖)
  congr 1; ext x; congr 1; ext y; /-> x y : Space  ⊢ … = pC i j * pC p q * (G (pA i j) (pX i j) x * G (pA p q) (pX p q) y / ‖x - y‖) -/ ring
lemma iOne (i j) : form₁ vn (g i) (g j) = hOne i j := by
  have e x : (-lg i x/2+vn x*g i x)*g j x = -(lg i x*g j x)/2-Σ< a 5, nZ a*(1/‖x-pt (nX a)‖*(g i x*g j x)) := by
    simp only [vne,sum_range_succ,sum_range_zero]; ring
  simp only [ggreen i vnW (gT j),e]
  --> ⊢ ∫ (x : Space), -(lg i x * g j x) / 2 - ∑ a ∈ range 5, nZ a * (1 / ‖x - pt (nX a)‖ * (g i x * g j x)) = hOne i j
  rw [integral_sub (by fun_prop) (by fun_prop),integral_div,integral_neg,iL,integral_finsetSum _ (by intros; fun_prop),hOne]
  --> ⊢ -gL i j / 2 - ∑ i_1 ∈ range 5, ∫ (a : Space), nZ i_1 * (1 / ‖a - pt (nX i_1)‖ * (g i a * g j a)) = -gL i j / 2 - ∑ a ∈ range 5, nZ a * (2 * Real.pi / pA i j * (pC i j * boys 0 (pA i j * ∑ k ∈ range 3, (pX i j k - nX a k) ^ 2)))
  congr 1; refine sc fun a _ => ?_
  --> a : ℕ;  x✝ : a < 5  ⊢ ∫ (a_1 : Space), nZ a * (1 / ‖a_1 - pt (nX a)‖ * (g i a_1 * g j a_1)) = …
  rw [integral_const_mul]; simp only [g,Gg]; rw [gto_coulomb (pAp i j)]; congr 2
  --> ⊢ (hermiteSum (gA i) (pt (gX i)) 0 (gA j) (pt (gX j)) 0 fun t => hermiteCoulomb 0 (gA i + gA j) t (productCentre (gA i) (pt (gX i)) (gA j) (pt (gX j)) - pt (nX a))) = pC i j * …
  simp [hermiteSum,qm_product,qe0,hermiteCoulomb_eq_sum,qg0,pC,gD,pX,pA,productCentre,sum_range_succ,mul_add,Real.exp_add,mul_assoc]
lemma hfU (h : Hn.Facts) : HS.Nonempty ∧ sInf HS ≤ EHF := by
  have o s (hs : s<2) n (hn : n ≤ 8) : Orbitals n (combine NH (fun p => g (MH+p)) (hU s)) :=
    orbitals_of_gramSchmidt (fun _ _ => gT _) (fun p q => gS (MH+p) (MH+q)) (gsC s) (hW s) (fun _ _ _ _ => iS _ _) (fun _ _ _ _ => by rw [hW]) (fun _ _ => by rw [hU]) (fun i hi => h.1 s hs i (by omega))
  have a := o 0 (by simp) 8 le_rfl; have b := o 1 (by simp) 7 (by simp)
  --> a : Orbitals 8 (combine NH (fun p => g (MH + p)) (hU 0))
  --> b : Orbitals 7 (combine NH (fun p => g (MH + p)) (hU 1))
  refine ⟨(HSu a b).1,(HSu a b).2.trans_eq ?_⟩
  --> ⊢ EH (combine NH (fun p => g (MH + p)) (hU 0)) (combine NH (fun p => g (MH + p)) (hU 1)) = EHF
  rw [← EHf a b,(elements_molecule 15 8 nuclei).density (P:=hPa) (Q:=hPb) (fun _ _ => gT _) a b rfl (fun _ _ => rfl) (fun _ _ => rfl),EHF]
  refine congrArg₂ _ (congrArg₂ _ (by rw [nuc,nuclearRepulsion_nucleiOf]; rfl) (sc fun p _ => sc fun q _ => congrArg _ (iOne _ _))) (congrArg (·/2) ?_)
  have e := iTwo; simp only [J] at e; simp only [e]
  --> e : ∀ (i j p q : ℕ), ∫ (x : Space) (y : Space), (g i * g j) x * (g p * g q) y / ‖x - y‖ = hTwo i j p q
  --> ⊢ (long)
  rw [tri]; refine sc fun p _ => sc fun q _ => congrArg₂ _ ?_ rfl
  --> p : ℕ;  x✝¹ : p < NH;  q : ℕ;  x✝ : q < p + 1  ⊢ (long)
  simp only [← sum_add_distrib]
  rw [tri]; refine sc fun r _ => sc fun s _ => congrArg₂ _ ?_ rfl
  --> r : ℕ;  x✝¹ : r < NH;  s : ℕ;  x✝ : s < r + 1  ⊢ (long)
  simp only [← iTwo,hDen,mul_comm (g (MH+q)) (g (MH+p)),mul_comm (g (MH+s)) (g (MH+r))]; ring
end My
end
end

-- Module Fi
def Fi.Facts : Prop :=
  ((Numerics.«nS» ≤ (Numerics.«MS» + Numerics.«Mt»)) ∧ (∀ «p» : ℕ, «p» < Numerics.«nS» → ((Numerics.«kT» (Numerics.«srB» «p»)) = (Numerics.«gA» «p»)))) ∧
  (∀ «a» : ℕ, «a» < (5 : ℕ) → (∀ «k» : ℕ, «k» < Numerics.«nN» → (((Numerics.«nI» «a» «k») < (Numerics.«MS» + Numerics.«Mt»)) ∧ (((Numerics.«gA» (Numerics.«nI» «a» «k»)) = (Numerics.«nA» «k»)) ∧ ((Numerics.«cen» (Numerics.«nI» «a» «k»)) = «a»))))) ∧
  (Numerics.psd Numerics.«NN» fun «p» «q» : ℕ => ((((Numerics.«oQ» «p» «q») - (Numerics.«cf2» «p» «q»)) - (Numerics.«cq2» «p» «q»)) + (Numerics.«nGr» «p» «q»))) ∧
  True
section
noncomputable section
namespace My
open QM Numerics Finset MeasureTheory Filter Topology
set_option maxHeartbeats 1000000
def Sr (x : Space) := Σ< p nS, (Σ< b 8, kW b*sQb b p)*g p x
@[fun_prop] lemma SrT : Trial Sr := LinT _ _ gT
lemma Wsum (h : Fi.Facts) (x) : Ws x+Wt x = Sr x-Σ< a 5, nZ a*Σ< j nN, nW j*Real.exp (-nA j*‖x-pt (nX a)‖^2) := by
  refine (sum_range_add (fun p => wC p*g p x) MS Mt).symm.trans ?_
  --> ⊢ ∑ x_1 ∈ range (MS + Mt), wC x_1 * g x_1 x = …
  simp only [wC,sub_mul,sum_sub_distrib]; refine congrArg₂ _ ?_ ?_
  --> ⊢ ∑ x_1 ∈ range (MS + Mt), (if x_1 < nS then ∑ b ∈ range 8, kW b * if srB x_1 = b then srQ x_1 else 0 else 0) * g x_1 x = Sr x
  · simp only [ite_mul,zero_mul]; /-> ⊢ (∑ x_1 ∈ range (MS + Mt), if x_1 < nS then (∑ b ∈ range 8, …) * g x_1 x else 0) = Sr x -/ exact pad1 h.1.1 _
  --> ⊢ ∑ x_1 ∈ range (MS + Mt), (∑ a ∈ range 5, ∑ k ∈ range nN, if x_1 = nI a k then nZ a * nW k else 0) * g x_1 x = …
  simp only [sum_mul,mul_sum]; rw [sum_comm]; refine sc fun a ha => ?_; rw [sum_comm]; refine sc fun k hk => ?_
  --> a : ℕ;  ha : a < 5;  k : ℕ;  hk : k < nN
  --> ⊢ ∑ x_1 ∈ range (MS + Mt), (if x_1 = nI a k then nZ a * nW k else 0) * g x_1 x = nZ a * (nW k * Real.exp (-nA k * ‖x - pt (nX a)‖ ^ 2))
  obtain ⟨p,q,r⟩ := h.2.1 a ha k hk
  --> p : nI a k < MS + Mt;  q : gA (nI a k) = nA k;  r : cen (nI a k) = a
  simp [p,g,G,q,pt,gX,r,ha,mul_assoc]
lemma vW : Weight fun x => vn x+Sr x := vnW.add SrT.slow.weight
lemma one2 (h : Fi.Facts) (r : Ra.Facts) {u} (t : Test u) : TH/2*(∫ x, gradSq u x)+(∫ x, (Ws x+Wt x)*u x^2) ≤ form₁ (fun x => vn x+Sr x) u u+15*par 4*∫ x, u x^2 := by
  have tu := t.trial
  --> tu : Trial u
  have A : ∫ x, (Ws x+Wt x)*u x^2 ≤ (∫ x, (vn x+Sr x)*u x^2)+15*par 4*(∫ x, u x^2)+∫ x, Σ< a 5, nZ a*(par 3*(1/‖x-pt (nX a)‖^2*u x^2)) := by
    have := SrT.slow.weight; have := WsT.slow.weight; have := WtT.slow.weight
    --> this✝¹ : Weight Sr;  this✝ : Weight Ws;  this : Weight Wt
    simp (disch := fun_prop) only [← integral_const_mul,← integral_add]
    --> ⊢ … ≤ ∫ (a : Space), (vn a + Sr a) * u a ^ 2 + 15 * par 4 * u a ^ 2 + ∑ a_1 ∈ range 5, nZ a_1 * (par 3 * (1 / ‖a - pt (nX a_1)‖ ^ 2 * u a ^ 2))
    refine integral_mono_ae (by fun_prop) (by fun_prop) ((ae_all_iff.2 fun a : ℕ => volume.ae_ne (pt (nX a))).mono fun x n => ?_)
    --> x : Space;  n : ∀ (i : ℕ), x ≠ pt (nX i)  ⊢ (fun x => (Ws x + Wt x) * u x ^ 2) x ≤ (fun a => …) x
    have k a := mul_le_mul_of_nonneg_right (radN r (norm_sub_pos_iff.2 (n a))) (sq_nonneg (u x))
    --> k : ∀ (a : ℕ), 1 / ‖x - pt (nX a)‖ * u x ^ 2 ≤ (∑ j ∈ range nN, nW j * Real.exp (-nA j * ‖x - pt (nX a)‖ ^ 2) + par 3 * (1 / ‖x - pt (nX a)‖ ^ 2) + par 4) * u x ^ 2
    simp only [Wsum h,vne,sum_range_succ,sum_range_zero,nZ,Nat.reduceEqDiff,if_true,if_false]; linarith [k 0,k 1,k 2,k 3,k 4]
  rw [integral_finsetSum _ (by intros; fun_prop)] at A
  --> A : … ≤ … + ∑ i ∈ range 5, ∫ (a : Space), nZ i * (par 3 * (1 / ‖a - pt (nX i)‖ ^ 2 * u a ^ 2))
  simp only [integral_const_mul,sum_range_succ,sum_range_zero,nZ,Nat.reduceEqDiff,if_true,if_false] at A
  --> A : … ≤ … + (0 + ↑5 * (par 3 * ∫ (a : Space), 1 / ‖a - pt (nX 0)‖ ^ 2 * u a ^ 2) + ↑3 * (par 3 * ∫ (a : Space), 1 / ‖a - pt (nX 1)‖ ^ 2 * u a ^ 2) + ↑3 * (par 3 * ∫ (a : Space), 1 / ‖a - pt (nX 2)‖ ^ 2 * u a ^ 2) + ↑3 * (par 3 * ∫ (a : Space), 1 / ‖a - pt (nX 3)‖ ^ 2 * u a ^ 2) + ↑1 * (par 3 * ∫ (a : Space), 1 / ‖a - pt (nX 4)‖ ^ 2 * u a ^ 2))
  have k a := mul_le_mul_of_nonneg_left (hardy t (pt (nX a))) r.1.1.le
  --> k : ∀ (a : ℕ), par 3 * ∫ (x : Space), 1 / ‖x - pt (nX a)‖ ^ 2 * u x ^ 2 ≤ par 3 * (4 * ∫ (x : Space), gradSq u x)
  rw [form₁_self vW tu,TH]; /-> ⊢ ((1 - 120 * par 3) / 2 * ∫ (x : Space), gradSq u x) + … ≤ ((∫ (x : Space), gradSq u x) / 2 + ∫ (x : Space), (vn x + Sr x) * u x ^ 2) + 15 * par 4 * ∫ (x : Space), u x ^ 2 -/ linarith [k 0,k 1,k 2,k 3,k 4]
def wp (x y : Space) := 1/‖x-y‖-KK ‖x-y‖+par 5
lemma wpW (r : Ra.Facts) {N} {i j : Fin N} (h : i ≠ j) : Weight fun y : Config N => wp (y i) (y j) :=
  .add (.sub (by fun_prop (disch := assumption)) (Weight.sum _ fun k hk => (gW (r.2.2.1 k (mem_range.1 hk)).1 i j).weight.const_mul _)) (.const _)
lemma ons (h : Fi.Facts) (r : Ra.Facts) (x : Config 15) : (∑ i, (vn (x i)+Sr (x i)))+(∑ i, ∑ j ∈ Iio i, wp (x i) (x j))+(Enn-eS-105*par 5) ≤ (molecule 15 8 nuclei).potential x := by
  have a b (hb : b ∈ range 8) : (∑ i, Σ< p nS, kW b*sQb b p*g p (x i))-kW b*(15/2+eSb b/2) ≤ ∑ i, ∑ j ∈ Iio i, kW b*Real.exp (-kT b*‖x i-x j‖^2) := by
    obtain ⟨p,q⟩ := r.2.2.1 b (mem_range.1 hb)
    --> p : 0 ≤ kT b;  q : 0 ≤ kW b
    have o := mul_le_mul_of_nonneg_left ((posKernel_gaussian p).onsager x (range nS) (sQb b) fun p => pt (gX p)) q
    --> o : kW b * (∑ i, (∑ a ∈ range nS, sQb b a * Real.exp (-kT b * ‖x i - pt (gX a)‖ ^ 2) - Real.exp (-kT b * ‖x i - x i‖ ^ 2) / 2) - (∑ a ∈ range nS, ∑ b_1 ∈ range nS, sQb b a * Real.exp (-kT b * ‖pt (gX a) - pt (gX b_1)‖ ^ 2) * sQb b b_1) / 2) ≤ kW b * ∑ i, ∑ j < i, Real.exp (-kT b * ‖x i - x j‖ ^ 2)
    have d p q : ‖pt (gX p)-pt (gX q)‖^2 = gD p q := by rw [nsq]; /-> ⊢ ((pt (gX p)).ofLp 0 - gX q 0) ^ 2 + ((pt (gX p)).ofLp 1 - gX q 1) ^ 2 + ((pt (gX p)).ofLp 2 - gX q 2) ^ 2 = gD p q -/ exact (dde (gX p) (gX q)).symm
    have e y : (Σ< p nS, sQb b p*Real.exp (-kT b*‖y-pt (gX p)‖^2)) = Σ< p nS, sQb b p*g p y := sc fun p hp => by
      --> y : Space;  p : ℕ;  hp : p < nS  ⊢ sQb b p * Real.exp (-kT b * ‖y - pt (gX p)‖ ^ 2) = sQb b p * g p y
      unfold sQb; split_ifs with c
      --> c : srB p = b  ⊢ srQ p * Real.exp (-kT b * ‖y - pt (gX p)‖ ^ 2) = srQ p * g p y
      · rw [← c,h.1.2 p hp]; /-> ⊢ srQ p * Real.exp (-gA p * ‖y - pt (gX p)‖ ^ 2) = srQ p * g p y -/ rfl
      --> c : ¬srB p = b  ⊢ 0 * Real.exp (-kT b * ‖y - pt (gX p)‖ ^ 2) = 0 * g p y
      · simp
    simp only [d] at o; simp only [e] at o
    --> o : kW b * (∑ x_1, (∑ p ∈ range nS, sQb b p * g p (x x_1) - Real.exp (-kT b * ‖x x_1 - x x_1‖ ^ 2) / 2) - (∑ x ∈ range nS, ∑ x_1 ∈ range nS, sQb b x * Real.exp (-kT b * gD x x_1) * sQb b x_1) / 2) ≤ …
    simp only [mul_assoc (kW b),← mul_sum]; refine le_trans (le_of_eq ?_) o
    --> ⊢ kW b * ∑ i, ∑ i_1 ∈ range nS, sQb b i_1 * g i_1 (x i) - kW b * (15 / 2 + eSb b / 2) = kW b * (∑ x_1, (∑ p ∈ range nS, sQb b p * g p (x x_1) - Real.exp (-kT b * ‖x x_1 - x x_1‖ ^ 2) / 2) - (∑ x ∈ range nS, ∑ x_1 ∈ range nS, sQb b x * Real.exp (-kT b * gD x x_1) * sQb b x_1) / 2)
    simp [eSb]; /-> ⊢ … - kW b * (15 / 2 + (∑ x ∈ range nS, ∑ x_1 ∈ range nS, sQb b x * Real.exp (-(kT b * gD x x_1)) * sQb b x_1) / 2) = kW b * (∑ x_1, … - 15 * 2⁻¹ - (∑ x ∈ range nS, ∑ x_1 ∈ range nS, sQb b x * Real.exp (-(kT b * gD x x_1)) * sQb b x_1) / 2) -/ ring
  have A := sum_le_sum a
  --> A : ∑ i ∈ range 8, (∑ i_1, ∑ p ∈ range nS, kW i * sQb i p * g p (x i_1) - kW i * (15 / 2 + eSb i / 2)) ≤ ∑ i ∈ range 8, ∑ i_1, ∑ j < i_1, kW i * Real.exp (-kT i * ‖x i_1 - x j‖ ^ 2)
  rw [sum_sub_distrib] at A; simp only [sum_comm (s:=range 8) (t:=univ),sum_comm (s:=range 8) (t:=range nS),sum_comm (s:=range 8) (t:=Iio (_ : Fin 15)),← sum_mul] at A
  --> A : ∑ x_1, ∑ x_2 ∈ range nS, (∑ i ∈ range 8, kW i * sQb i x_2) * g x_2 (x x_1) - ∑ x ∈ range 8, kW x * (15 / 2 + eSb x / 2) ≤ ∑ x_1, ∑ y < x_1, ∑ x_2 ∈ range 8, kW x_2 * Real.exp (-kT x_2 * ‖x x_1 - x y‖ ^ 2)
  have n : nuclearRepulsion nuclei = Enn := by rw [nuc,nuclearRepulsion_nucleiOf]; /-> ⊢ ∑ a ∈ range 5, ∑ b ∈ range a, nZ a * nZ b / √(∑ k ∈ range 3, (nX a k - nX b k) ^ 2) = Enn -/ rfl
  have c : ∑ i : Fin 15, ∑ j ∈ Iio i, par 5 = 105*par 5 := by simp only [sum_const,Fin.card_Iio]; simp [Fin.sum_univ_succ]; ring
  simp only [molecule,coulomb,n,wp,vn,sum_add_distrib,sum_sub_distrib,sum_neg_distrib,c,Sr,KK,eS]; linarith
lemma low (h : Fi.Facts) (r : Ra.Facts) (o : Oc.Facts) (gp : Gp.Facts) (M : Mo.Facts) (oo : On.Facts) (B : Ba.Facts) (S : So.Facts) (Z : psd (nP*nP) fun i j => sZ (i/nP) (i%nP) (j/nP) (j%nP)) : ELO ≤ (molecule 15 8 nuclei).groundEnergy := by
  refine (regular_molecule _ _ _).le_groundEnergy_iff_states.2 fun ψ ⟨c1,c2,P,n⟩ => ?_
  --> ψ : (Fin 15 → Space) → ℝ;  x✝ : (molecule 15 8 nuclei).IsState ψ;  c1 : ContDiff ℝ (↑⊤) ψ
  --> c2 : HasCompactSupport ψ;  P : (molecule 15 8 nuclei).Allowed ψ
  --> n : ∫ (x : Fin 15 → Space), ψ x ^ 2 = 1  ⊢ ELO ≤ (molecule 15 8 nuclei).energy ψ
  have t : Test ψ := ⟨c1,c2⟩
  have tt := t.trial
  --> tt : Trial ψ
  replace P : Pauli 8 ψ := P
  have O := (phO M).2
  --> O : ∀ i < NN, ∀ j < NN, ∫ (y : Space), ph i y * ph j y = if i = j then 1 else 0
  obtain ⟨m,g1,g2⟩ := exists_spinOrbitals (n:=2*NN) (f:=fun p => ph (p/2)) (·%2) (by simp) P tt.rapid n (fun _ _ => (phT _).rapid) fun x => sum_nonneg fun p hp => sum_nonneg fun q hq => by
    --> x : ℕ → ℝ;  p : ℕ;  hp : p ∈ range (2 * NN);  q : ℕ;  hq : q ∈ range (2 * NN)
    --> ⊢ 0 ≤ x p * (fun p q => SpinOrbitals.δ p q - SpinOrbitals.δ (p % 2) (q % 2) * ∫ (y : Space), ph (p / 2) y * ph (q / 2) y) p q * x q
    rw [mem_range] at hp hq
    --> hp : p < 2 * NN;  hq : q < 2 * NN
    simp only [O (p/2) (by omega) (q/2) (by omega),SpinOrbitals.δ]; /-> ⊢ 0 ≤ x p * ((if p = q then 1 else 0) - (if p % 2 = q % 2 then 1 else 0) * if p / 2 = q / 2 then 1 else 0) * x q -/ split_ifs <;> first | omega | simp
  --> m : SpinOrbitals (fun x => x % 2) (spinCount 15 8)
  --> g1 : ∀ p < 2 * NN, ∀ q < 2 * NN, p % 2 = q % 2 → m.γ p q = spinRdm₁ 8 ψ (p % 2) (ph (p / 2)) (ph (q / 2))
  --> g2 : ∀ p < 2 * NN, ∀ q < 2 * NN, ∀ r < 2 * NN, ∀ s < 2 * NN, p % 2 = r % 2 → q % 2 = s % 2 → m.Γ p q r s = spinRdm₂ 8 ψ (p % 2) (q % 2) (ph (p / 2)) (ph (q / 2)) (ph (r / 2)) (ph (s / 2))
  have m1 p (s : Fin 2) : mo p s%2 = s := by unfold mo; /-> ⊢ (2 * p + ↑s) % 2 = ↑s -/ omega
  have m2 p (s : Fin 2) : mo p s/2 = p := by unfold mo; /-> ⊢ (2 * p + ↑s) / 2 = p -/ omega
  have m3 {p} (h : p<NN) (s : Fin 2) : mo p s<2*NN := by unfold mo; /-> ⊢ 2 * p + ↑s < 2 * NN -/ omega
  let R (s : ℕ) (F : ℕ → ℕ → ℝ) := Σ< p NN, Σ< q NN, F p q*spinRdm₁ 8 ψ s (ph p) (ph q)
  have e2 F : S2 m F = R 0 F+R 1 F := by
    simp only [R,← sum_add_distrib]; refine sc fun p hp => sc fun q hq => ?_
    --> p : ℕ;  hp : p < NN;  q : ℕ;  hq : q < NN
    --> ⊢ F p q * r2 m p q = F p q * spinRdm₁ 8 ψ 0 (ph p) (ph q) + F p q * spinRdm₁ 8 ψ 1 (ph p) (ph q)
    simp [r2,fun s => g1 _ (m3 hp s) _ (m3 hq s) (by simp [m1]),m1,m2,mul_add]
  have L s := lift_spin (up:=8) (t:=range NN) (M:=fun p q => -oQ p q) (f:=ph) (e:=par 0-15*par 4) s (by simp) t vW (fun _ _ => (phT _).rapid) fun u tu => by
    --> s : ℕ;  u : Space → ℝ;  tu : Test u
    --> ⊢ (par 0 - 15 * par 4) * ∫ (y : Space), u y ^ 2 ≤ form₁ (fun x => vn x + Sr x) u u + ∑ a ∈ range NN, ∑ b ∈ range NN, -oQ a b * ((∫ (y : Space), ph a y * u y) * ∫ (y : Space), ph b y * u y)
    have := oneb o gp M oo tu.trial
    --> this : QF (fun p => II (ph p) u) oQ + par 0 * ∫ (x : Space), u x ^ 2 ≤ (TH / 2 * ∫ (x : Space), gradSq u x) + ∫ (x : Space), (Ws x + Wt x) * u x ^ 2
    simp only [QF,II] at this; simp only [neg_mul,sum_neg_distrib]; /-> this : ∑ p ∈ range NN, ∑ q ∈ range NN, oQ p q * ((∫ (x : Space), ph p x * u x) * ∫ (x : Space), ph q x * u x) + par 0 * ∫ (x : Space), u x ^ 2 ≤ …  ⊢ … ≤ form₁ (fun x => vn x + Sr x) u u + -∑ x ∈ range NN, ∑ x_1 ∈ range NN, oQ x x_1 * ((∫ (y : Space), ph x y * u y) * ∫ (y : Space), ph x_1 y * u y) -/ linarith [one2 h r tu]
  --> L : ∀ (s : ℕ), (↑(spinCount 15 8 s) * (par 0 - 15 * par 4) * ∫ (x : Config 15), ψ x ^ 2) - ∑ a ∈ range NN, ∑ b ∈ range NN, -oQ a b * spinRdm₁ 8 ψ s (ph a) (ph b) ≤ ∑ i with spin 8 i = s, ((∫ (x : Config 15), gradSqOf i ψ x) / 2 + ∫ (x : Config 15), (vn (x i) + Sr (x i)) * ψ x ^ 2)
  have L1 := add_spins (L 0) (L 1)
  --> L1 : (↑(spinCount 15 8 0) * (par 0 - 15 * par 4) * ∫ (x : Config 15), ψ x ^ 2) - ∑ a ∈ range NN, ∑ b ∈ range NN, -oQ a b * spinRdm₁ 8 ψ 0 (ph a) (ph b) + ((↑(spinCount 15 8 1) * (par 0 - 15 * par 4) * ∫ (x : Config 15), ψ x ^ 2) - ∑ a ∈ range NN, ∑ b ∈ range NN, -oQ a b * spinRdm₁ 8 ψ 1 (ph a) (ph b)) ≤ ∑ i, ((∫ (x : Config 15), gradSqOf i ψ x) / 2 + ∫ (x : Config 15), (vn (x i) + Sr (x i)) * ψ x ^ 2)
  have N s := (sum_spinRdm₁_mem (n:=NN) (M:=nGr) (f:=ph) s P tt.rapid (fun _ _ => (phT _).rapid) fun x => (show 0 ≤ Σ< k NN, (Σ< p NN, x p*nF k p)^2 by positivity).trans_eq (by
    --> s : ℕ;  x : ℕ → ℝ
    --> ⊢ ∑ k ∈ range NN, (∑ p ∈ range NN, x p * nF k p) ^ 2 = ∑ i ∈ range NN, ∑ j ∈ range NN, x i * nGr i j * x j
    simp only [sq,sum_mul_sum]; rw [sum_comm]; refine sc fun _ _ => ?_; rw [sum_comm]; refine sc fun _ _ => ?_
    --> x✝² : x✝³ < NN;  x✝ : x✝¹ < NN
    --> ⊢ ∑ x_1 ∈ range NN, x x✝³ * nF x_1 x✝³ * (x x✝¹ * nF x_1 x✝¹) = x x✝³ * nGr x✝³ x✝¹ * x x✝¹
    simp only [nGr,mul_sum,sum_mul]; exact sc fun _ _ => by ring)).2
  --> N : ∀ (s : ℕ), ∑ a ∈ range NN, ∑ b ∈ range NN, nGr a b * spinRdm₁ 8 ψ s (ph a) (ph b) ≤ (∑ a ∈ range NN, ∑ b ∈ range NN, nGr a b * ∫ (y : Space), ph a y * ph b y) * ∫ (x : Config 15), ψ x ^ 2
  have tr : (Σ< p NN, Σ< q NN, nGr p q*∫ y, ph p y*ph q y) = Σ< p NN, nGr p p := sc fun p hp => (sc fun q hq => by rw [O p hp q hq]).trans (show (Σ< q NN, nGr p q*(if p=q then 1 else 0)) = _ by simp [hp])
  have Q s := (sum_spinRdm₁_mem (f:=ph) s P tt.rapid (fun _ _ => (phT _).rapid) h.2.2.1).1
  --> Q : ∀ (s : ℕ), 0 ≤ ∑ a ∈ range NN, ∑ b ∈ range NN, (oQ a b - cf2 a b - cq2 a b + nGr a b) * spinRdm₁ 8 ψ s (ph a) (ph b)
  have hn := S.1
  --> hn : nP ≤ NN
  have W2 := wpW r (show (0:Fin 2) ≠ 1 by simp)
  --> W2 : Weight fun y => wp (y 0) (y 1)
  have L2 a b := lift_pairs (I:=range NN ×ˢ range NN) (M:=fun a b => if b.1<nP ∧ b.2<nP then bM a.1 a.2 b.1 b.2 else 0) (f:=fun a => ph a.1) (g:=fun a => ph a.2) a b P t W2 (fun _ _ => ⟨(phT _).rapid,(phT _).rapid⟩) fun u tu _ => by
    --> a b : ℕ;  u : (Fin 2 → Space) → ℝ;  tu : Test u;  x✝ : a = b → Pauli 2 u
    --> ⊢ ∑ a ∈ range NN ×ˢ range NN, ∑ b ∈ range NN ×ˢ range NN, (if b.1 < nP ∧ b.2 < nP then bM a.1 a.2 b.1 b.2 else 0) * ((∫ (y : Fin 2 → Space), ph a.1 (y 0) * ph a.2 (y 1) * u y) * ∫ (y : Fin 2 → Space), ph b.1 (y 0) * ph b.2 (y 1) * u y) ≤ ∫ (y : Config 2), wp (y 0) (y 1) * u y ^ 2
    simp only [sum_product,ite_mul,zero_mul,pad hn hn]
    --> ⊢ ∑ x ∈ range NN, ∑ x_1 ∈ range NN, ∑ x_2 ∈ range nP, ∑ x_3 ∈ range nP, bM x x_1 x_2 x_3 * ((∫ (y : Fin 2 → Space), ph x (y 0) * ph x_1 (y 1) * u y) * ∫ (y : Fin 2 → Space), ph x_2 (y 0) * ph x_3 (y 1) * u y) ≤ …
    exact baz M B hn W2 tu.trial (fun y d => radU r B (norm_sub_pos_iff.2 d)) (fun r s => ∫ y, ph r (y 0)*ph s (y 1)*u y) fun _ _ => rfl
  --> L2 : ∀ (a b : ℕ), ∑ a_1 ∈ range NN ×ˢ range NN, ∑ b_1 ∈ range NN ×ˢ range NN, (if b_1.1 < nP ∧ b_1.2 < nP then bM a_1.1 a_1.2 b_1.1 b_1.2 else 0) * spinRdm₂ 8 ψ a b (ph a_1.1) (ph a_1.2) (ph b_1.1) (ph b_1.2) ≤ ∑ i with spin 8 i = a, ∑ j with spin 8 j = b ∧ j ≠ i, ∫ (x : Config 15), wp (![x i, x j] 0) (![x i, x j] 1) * ψ x ^ 2
  simp only [sum_product,ite_mul,zero_mul,pad hn hn,Matrix.cons_val_zero,Matrix.cons_val_one] at L2
  --> L2 : ∀ (a b : ℕ), ∑ x ∈ range NN, ∑ x_1 ∈ range NN, ∑ x_2 ∈ range nP, ∑ x_3 ∈ range nP, bM x x_1 x_2 x_3 * spinRdm₂ 8 ψ a b (ph x) (ph x_1) (ph x_2) (ph x_3) ≤ ∑ i with spin 8 i = a, ∑ j with spin 8 j = b ∧ j ≠ i, ∫ (x : Config 15), wp (x i) (x j) * ψ x ^ 2
  have L3 : S4 m bM ≤ ∑ i, ∑ j ∈ Iio i, ((∫ x, wp (x i) (x j)*ψ x^2)+∫ x, wp (x j) (x i)*ψ x^2) := by
    rw [sum_pairs_by_spin 8 fun i j => ∫ x, wp (x i) (x j)*ψ x^2]
    --> ⊢ S4 m bM ≤ ∑ s ∈ range 2, ∑ t ∈ range 2, ∑ i with spin 8 i = s, ∑ j with spin 8 j = t ∧ j ≠ i, ∫ (x : Fin 15 → Space), wp (x i) (x j) * ψ x ^ 2
    refine le_trans (le_of_eq ?_) (sum_le_sum fun a _ => sum_le_sum fun b _ => L2 a b)
    --> ⊢ S4 m bM = ∑ i ∈ range 2, ∑ i_1 ∈ range 2, ∑ x ∈ range NN, ∑ x_1 ∈ range NN, ∑ x_2 ∈ range nP, ∑ x_3 ∈ range nP, bM x x_1 x_2 x_3 * spinRdm₂ 8 ψ i i_1 (ph x) (ph x_1) (ph x_2) (ph x_3)
    simp only [sum_range_succ,sum_range_zero,zero_add,← sum_add_distrib]
    --> ⊢ S4 m bM = ∑ x ∈ range NN, ∑ x_1 ∈ range NN, ∑ x_2 ∈ range nP, ∑ x_3 ∈ range nP, (bM x x_1 x_2 x_3 * spinRdm₂ 8 ψ 0 0 (ph x) (ph x_1) (ph x_2) (ph x_3) + bM x x_1 x_2 x_3 * spinRdm₂ 8 ψ 0 1 (ph x) (ph x_1) (ph x_2) (ph x_3) + (bM x x_1 x_2 x_3 * spinRdm₂ 8 ψ 1 0 (ph x) (ph x_1) (ph x_2) (ph x_3) + bM x x_1 x_2 x_3 * spinRdm₂ 8 ψ 1 1 (ph x) (ph x_1) (ph x_2) (ph x_3)))
    refine sc fun p hp => sc fun q hq => sc fun r hr => sc fun s hs => ?_
    --> p : ℕ;  hp : p < NN;  q : ℕ;  hq : q < NN;  r : ℕ;  hr : r < nP;  s : ℕ;  hs : s < nP
    --> ⊢ bM p q r s * r4 m p q r s = bM p q r s * spinRdm₂ 8 ψ 0 0 (ph p) (ph q) (ph r) (ph s) + bM p q r s * spinRdm₂ 8 ψ 0 1 (ph p) (ph q) (ph r) (ph s) + (bM p q r s * spinRdm₂ 8 ψ 1 0 (ph p) (ph q) (ph r) (ph s) + bM p q r s * spinRdm₂ 8 ψ 1 1 (ph p) (ph q) (ph r) (ph s))
    simp [r4,fun a b => g2 _ (m3 hp a) _ (m3 hq b) _ (m3 (hr.trans_le hn) a) _ (m3 (hs.trans_le hn) b) (by simp [m1]) (by simp [m1]),m1,m2,mul_add]
  have sy : (∑ i, ∑ j ∈ Iio i, ∫ x, wp (x j) (x i)*ψ x^2) = ∑ i, ∑ j ∈ Iio i, ∫ x, wp (x i) (x j)*ψ x^2 := by simp only [wp,norm_sub_rev]
  simp only [sum_add_distrib,sy] at L3
  --> L3 : S4 m bM ≤ (∑ x, ∑ x_1 < x, ∫ (x_2 : Fin 15 → Space), wp (x_2 x) (x_2 x_1) * ψ x_2 ^ 2) + ∑ x, ∑ x_1 < x, ∫ (x_2 : Fin 15 → Space), wp (x_2 x) (x_2 x_1) * ψ x_2 ^ 2
  have e4 : S4 m bM = 2*S4 m cf4+2*Σ< p nP, Σ< q nP, Σ< r nP, Σ< s nP, sZ p q r s*r4 m p q r s := by
    have a : S4 m (fun x y r s => bG0 y x s r) = S4 m bG0 := by
      rw [S4,sum_comm]; refine sc fun _ _ => sc fun _ _ => ?_; rw [sum_comm]; refine sc fun _ _ => sc fun _ _ => ?_
      --> x✝⁷ : ℕ;  x✝⁶ : x✝⁷ < NN;  x✝⁵ : ℕ;  x✝⁴ : x✝⁵ < NN;  x✝³ : ℕ;  x✝² : x✝³ < nP;  x✝¹ : ℕ
      --> x✝ : x✝¹ < nP
      --> ⊢ bG0 x✝⁷ x✝⁵ x✝³ x✝¹ * r4 m x✝⁵ x✝⁷ x✝¹ x✝³ = bG0 x✝⁷ x✝⁵ x✝³ x✝¹ * r4 m x✝⁷ x✝⁵ x✝³ x✝¹
      congr 1; /-> ⊢ r4 m x✝⁵ x✝⁷ x✝¹ x✝³ = r4 m x✝⁷ x✝⁵ x✝³ x✝¹ -/ fin
    have b : S4 m bM+S4 m bG0 = 2*S4 m cf4+2*S4 m (fun x y r s => if x<nP ∧ y<nP then sZ x y r s else 0)+S4 m (fun x y r s => bG0 y x s r) := by
      simp only [S4,mul_sum,← sum_add_distrib]; refine sc fun x _ => sc fun y _ => sc fun r _ => sc fun s _ => ?_
      --> x : ℕ;  x✝³ : x < NN;  y : ℕ;  x✝² : y < NN;  r : ℕ;  x✝¹ : r < nP;  s : ℕ;  x✝ : s < nP
      --> ⊢ bM x y r s * r4 m x y r s + bG0 x y r s * r4 m x y r s = 2 * (cf4 x y r s * r4 m x y r s) + 2 * ((if x < nP ∧ y < nP then sZ x y r s else 0) * r4 m x y r s) + bG0 y x s r * r4 m x y r s
      rw [bM,bG,sZ]; generalize bG0 y x s r = z; unfold bG0; /-> z : ℝ  ⊢ (2 * (((cf4 x y r s + if x < nP ∧ y < nP then dZ x y r s else 0) + z) / 2) - if x < nP ∧ y < nP then bB x y r s else 0) * r4 m x y r s + (cf4 x y r s + if x < nP ∧ y < nP then dZ x y r s else 0) * r4 m x y r s = 2 * (cf4 x y r s * r4 m x y r s) + 2 * ((if x < nP ∧ y < nP then dZ x y r s - bB x y r s / 2 else 0) * r4 m x y r s) + z * r4 m x y r s -/ split_ifs <;> ring
    rw [pad4 m hn hn] at b; /-> b : S4 m bM + S4 m bG0 = 2 * S4 m cf4 + 2 * ∑ x ∈ range nP, ∑ y ∈ range nP, ∑ r ∈ range nP, ∑ s ∈ range nP, sZ x y r s * r4 m x y r s + S4 m fun x y r s => bG0 y x s r -/ linarith
  have V : (∑ i, ∫ x, (vn (x i)+Sr (x i))*ψ x^2)+(∑ i, ∑ j ∈ Iio i, ∫ x, wp (x i) (x j)*ψ x^2)+(Enn-eS-105*par 5)*(∫ x, ψ x^2) ≤ ∫ x, (molecule 15 8 nuclei).potential x*ψ x^2 := by
    have I {w : Config 15 → ℝ} (_ : Weight w) : Integrable fun x => w x*ψ x^2 := by fun_prop
    have a (i : Fin 15) (_ : i ∈ univ) := I ((show ∀ v : Space → ℝ, Weight v → Weight fun x : Config 15 => v (x i) by intros; fun_prop) _ vW)
    --> a : ∀ i ∈ univ, Integrable (fun x => (vn (x i) + Sr (x i)) * ψ x ^ 2) volume
    have b (i j : Fin 15) (h : j ∈ Iio i) := I (wpW r (mem_Iio.1 h).ne')
    --> b : ∀ (i j : Fin 15), j ∈ Iio i → Integrable (fun x => wp (x i) (x j) * ψ x ^ 2) volume
    have c i (_ : i ∈ univ) := integrable_finsetSum _ (b i)
    --> c : ∀ i ∈ univ, Integrable (fun a => ∑ i_1 < i, wp (a i) (a i_1) * ψ a ^ 2) volume
    have a' := integrable_finsetSum _ a; have c' := integrable_finsetSum _ c
    --> a' : Integrable (fun a => ∑ i, (vn (a i) + Sr (a i)) * ψ a ^ 2) volume
    --> c' : Integrable (fun a => ∑ i, ∑ i_1 < i, wp (a i) (a i_1) * ψ a ^ 2) volume
    simp only [← fun i => integral_finsetSum _ (b i)]
    --> ⊢ (… + ∑ x, ∫ (a : Config 15), ∑ i < x, wp (a x) (a i) * ψ a ^ 2) + … ≤ …
    rw [← integral_finsetSum _ a,← integral_finsetSum _ c,← integral_const_mul,← integral_add a' c',← integral_add (a'.fun_add c') (I (.const _))]
    --> ⊢ ∫ (a : Config 15), ∑ i, (vn (a i) + Sr (a i)) * ψ a ^ 2 + ∑ i, ∑ i_1 < i, wp (a i) (a i_1) * ψ a ^ 2 + (Enn - eS - 105 * par 5) * ψ a ^ 2 ≤ …
    refine integral_mono ((a'.fun_add c').fun_add (I (.const _))) (I (.molecule _ _)) fun x => ?_
    --> x : Config 15
    --> ⊢ ∑ i, (vn (x i) + Sr (x i)) * ψ x ^ 2 + ∑ i, ∑ i_1 < i, wp (x i) (x i_1) * ψ x ^ 2 + (Enn - eS - 105 * par 5) * ψ x ^ 2 ≤ …
    simp only [← sum_mul,← add_mul]; /-> ⊢ (∑ i, (vn (x i) + Sr (x i)) + ∑ i, ∑ i_1 < i, wp (x i) (x i_1) + (Enn - eS - 105 * par 5)) * ψ x ^ 2 ≤ … -/ exact mul_le_mul_of_nonneg_right (ons h r x) (sq_nonneg _)
  have s1 := sos m S; have s2 := qcond m hn Z
  --> s1 : 0 ≤ S4 m cf4 + S2 m cf2 + cf0
  --> s2 : 0 ≤ ∑ p ∈ range nP, ∑ q ∈ range nP, ∑ r ∈ range nP, ∑ s ∈ range nP, sZ p q r s * r4 m p q r s + S2 m cq2 + cq0
  rw [energy_eq (.molecule _ _) tt,ELO]
  --> ⊢ Enn - eS - 105 * par 5 + 15 * (par 0 - 15 * par 4) - cf0 - cq0 - 2 * ∑ p ∈ range NN, nGr p p ≤ ∑ i, (∫ (x : Config 15), gradSqOf i ψ x) / (2 * (molecule 15 8 nuclei).mass i) + ∫ (x : Fin 15 → Space), (molecule 15 8 nuclei).potential x * ψ x ^ 2
  simp only [show ∀ i, (molecule 15 8 nuclei).mass i = 1 from fun _ => rfl,mul_one]
  --> ⊢ … ≤ ∑ x, (∫ (x_1 : Config 15), gradSqOf x ψ x_1) / 2 + …
  simp only [e2,R] at s1 s2; simp only [tr,n] at N V
  --> s1 : 0 ≤ S4 m cf4 + (∑ p ∈ range NN, ∑ q ∈ range NN, cf2 p q * spinRdm₁ 8 ψ 0 (ph p) (ph q) + ∑ p ∈ range NN, ∑ q ∈ range NN, cf2 p q * spinRdm₁ 8 ψ 1 (ph p) (ph q)) + cf0
  --> s2 : 0 ≤ … + (∑ p ∈ range NN, ∑ q ∈ range NN, cq2 p q * spinRdm₁ 8 ψ 0 (ph p) (ph q) + ∑ p ∈ range NN, ∑ q ∈ range NN, cq2 p q * spinRdm₁ 8 ψ 1 (ph p) (ph q)) + cq0
  --> N : ∀ (s : ℕ), … ≤ (∑ p ∈ range NN, nGr p p) * 1;  V : … + (Enn - eS - 105 * par 5) * 1 ≤ …
  simp only [add_mul,sub_mul,sum_add_distrib,sum_sub_distrib] at Q
  --> Q : ∀ (s : ℕ), 0 ≤ ∑ x ∈ range NN, ∑ x_1 ∈ range NN, oQ x x_1 * spinRdm₁ 8 ψ s (ph x) (ph x_1) - ∑ x ∈ range NN, ∑ x_1 ∈ range NN, cf2 x x_1 * spinRdm₁ 8 ψ s (ph x) (ph x_1) - ∑ x ∈ range NN, ∑ x_1 ∈ range NN, cq2 x x_1 * spinRdm₁ 8 ψ s (ph x) (ph x_1) + ∑ x ∈ range NN, ∑ x_1 ∈ range NN, nGr x x_1 * spinRdm₁ 8 ψ s (ph x) (ph x_1)
  simp only [n,neg_mul,sum_neg_distrib,sum_add_distrib,show spinCount 15 8 0 = 8 from rfl,show spinCount 15 8 1 = 7 from rfl,Nat.cast_ofNat] at L1
  --> L1 : 8 * (par 0 - 15 * par 4) * 1 - -∑ x ∈ range NN, ∑ x_1 ∈ range NN, oQ x x_1 * spinRdm₁ 8 ψ 0 (ph x) (ph x_1) + (7 * (par 0 - 15 * par 4) * 1 - -∑ x ∈ range NN, ∑ x_1 ∈ range NN, oQ x x_1 * spinRdm₁ 8 ψ 1 (ph x) (ph x_1)) ≤ ∑ x, (∫ (x_1 : Config 15), gradSqOf x ψ x_1) / 2 + ∑ x, ∫ (x_1 : Config 15), (vn (x_1 x) + Sr (x_1 x)) * ψ x_1 ^ 2
  linarith only [s1,s2,N 0,N 1,Q 0,Q 1,L1,L3,e4,V]
end My
end
end

-- Module Main
def Main.Facts : Prop :=
  (((Numerics.«EHF») - (Numerics.«ELO»)) < (2.8128 : ℝ)) ∧
  (Numerics.psd (Numerics.«nP» * Numerics.«nP») fun «i» «j» : ℕ => (Numerics.«sZ» («i» / Numerics.«nP») («i» % Numerics.«nP») («j» / Numerics.«nP») («j» % Numerics.«nP»))) ∧
  True
theorem Facts.Oc (h : _root_.Facts) : Oc.Facts :=
  ⟨h.1, h.2.1, h.2.2.1, trivial⟩
theorem Facts.So (h : _root_.Facts) : So.Facts :=
  ⟨h.2.2.2.1, h.2.2.2.2.1, h.2.2.2.2.2.1, trivial⟩
theorem Facts.Mo (h : _root_.Facts) : Mo.Facts :=
  ⟨h.2.2.2.2.2.2.1, h.2.2.2.2.2.2.2.1, h.2.2.2.2.2.2.2.2.1, trivial⟩
theorem Facts.Gp (h : _root_.Facts) : Gp.Facts :=
  ⟨h.2.2.2.2.2.2.2.2.2.1, h.2.2.2.2.2.2.2.2.2.2.1, h.2.2.2.2.2.2.2.2.2.2.2.1, trivial⟩
theorem Facts.On (h : _root_.Facts) : On.Facts :=
  ⟨h.2.2.2.2.2.2.2.2.2.2.2.2.1, h.2.2.2.2.2.2.2.2.2.2.2.2.2.1, trivial⟩
theorem Facts.Ba (h : _root_.Facts) : Ba.Facts :=
  ⟨h.2.2.2.2.2.2.2.2.2.2.2.2.2.2.1, h.2.2.2.2.2.2.2.2.2.2.2.2.2.2.2.1, trivial⟩
theorem Facts.Ra (h : _root_.Facts) : Ra.Facts := …  -- left out, as it's much like another proof
theorem Facts.Hn (h : _root_.Facts) : Hn.Facts :=
  ⟨h.2.2.2.2.2.2.2.2.2.2.2.2.2.2.2.2.2.2.2.2.2.1, trivial⟩
theorem Facts.Fi (h : _root_.Facts) : Fi.Facts := …  -- left out, as it's much like another proof
theorem Facts.Main (h : _root_.Facts) : Main.Facts :=
  ⟨h.2.2.2.2.2.2.2.2.2.2.2.2.2.2.2.2.2.2.2.2.2.2.2.2.2.1, h.2.2.2.2.2.2.2.2.2.2.2.2.2.2.2.2.2.2.2.2.2.2.2.2.2.2.1, trivial⟩
section
theorem main : Facts → Claim (0) ∧ ¬Claim (2.8128) := by
  intro h
  --> h : Facts
  have l := My.low h.Fi h.Ra h.Oc h.Gp h.Mo h.On h.Ba h.So h.Main.2.1
  --> l : Numerics.ELO ≤ (molecule 15 8 nuclei).groundEnergy
  have u := My.hfU h.Hn
  --> u : My.HS.Nonempty ∧ sInf My.HS ≤ Numerics.EHF
  have z := le_csInf u.1 My.HSl
  --> z : (molecule 15 8 nuclei).groundEnergy ≤ sInf My.HS
  have b := h.Main.1
  --> b : Numerics.EHF - Numerics.ELO < 2.8128
  exact ⟨sub_nonneg.2 z, not_le.2 (lt_of_le_of_lt (sub_le_sub u.2 l) (lt_of_lt_of_le b (by norm_num)))⟩
end
```
